# Critical point of an anisotropic Ising model in three dimensions: bounds proved in Lean

## Problem

The ferromagnetic Ising model on Z³ has nearest-neighbour couplings 1, 3/4 and 1/2 along the three axes, and no field. A configuration σ of spins ±1 has weight exp(β Σ J σ(x) σ(y)), summed over the bonds. The number is the critical inverse temperature: the infimum of the β at which the spontaneous magnetisation is positive. It is less than 1.

## Result

The exact value is between 0.293289 and 0.30795. The gap is 4.8% of its size.

## The claim in Lean 4

```lean
import Mathlib

namespace Problem

noncomputable section

abbrev Site := Fin 3 → ℤ

def box (n : ℕ) : Finset Site := Fintype.piFinset fun _ => Finset.Icc (-(n : ℤ)) n

def coupling : Fin 3 → ℝ := ![1, 3 / 4, 1 / 2]

/-- A configuration is given by its set `S` of minus spins. -/
def spin (S : Finset Site) (x : Site) : ℝ := if x ∈ S then -1 else 1

/-- The sum includes every bond that touches `box n`. -/
def weight (β : ℝ) (n : ℕ) (S : Finset Site) : ℝ :=
  Real.exp (β * ∑ x ∈ box (n + 1), ∑ i : Fin 3, coupling i * spin S x * spin S (x + Pi.single i 1))

/-- The mean spin at the origin, when all spins outside `box n` are plus. -/
def magnetisation (β : ℝ) (n : ℕ) : ℝ :=
  (∑ S ∈ (box n).powerset, spin S 0 * weight β n S) / ∑ S ∈ (box n).powerset, weight β n S

def Ordered (β : ℝ) : Prop := ∃ c : ℝ, 0 < c ∧ ∀ n, c ≤ magnetisation β n

end

end Problem

noncomputable def value : ℝ :=
  sInf (insert 1 {β : ℝ | 0 ≤ β ∧ Problem.Ordered β})

def Lower (b : ℝ) : Prop := b ≤ value

def Upper (b : ℝ) : Prop := value ≤ b
```

## Numerical facts for the lower bound

These assertions were checked in ball arithmetic. The proof assumes them, as the proposition `Facts` about exact real numbers, with their definitions in the namespace `Numerics`. A body of `...` stands for an array in the certificate.

```python
bits=64
def ns()->Nat: ...
def ch(a:Nat)->Nat: ...
def lev(a:Nat,b:Nat)->Nat: ...
def sz(a:Nat,b:Nat)->Nat: ...
def off(a:Nat,b:Nat)->Nat: ...
def pa(a:Nat)->Nat: ...
def pb(a:Nat)->Nat: ...
def err(a:Nat)->Nat: ...
def lab(a:Nat)->Nat: ...
def tm(a:Nat,b:Nat)->Nat: ...
def ne(a:Nat)->Nat: ...
def nv(a:Nat)->Nat: ...
def pos(a:Nat,b:Nat,c:Nat)->Nat: ...
def ed(a:Nat,b:Nat,c:Nat)->Nat: ...
be=0.293289
def ti(d:Nat)->Nat: return 4784178 if d==0 else 3632039 if d==1 else 2442802
def ax(d:Nat)->Nat: return 2 if d==0 else 1 if d==1 else 0 if d==2 else 2 if d==3 else 1 if d==4 else 0
def du(d:Nat,i:Nat)->Nat: return (2 if d==0 else 2 if d==1 else 2 if d==2 else 0 if d==3 else 0 if d==4 else 0) if i==ax(d) else 1
def th(x:Real)->Real: return (exp(x)-exp(-x))/(exp(x)+exp(-x))
assert all(th(be*(1-i/4))<=ti(i)/16777216 for i in range(3))
@table(64)
def pw(v:Nat)->Nat: return 2**v
def rem(w:Nat,j:Nat,a:Nat,b:Nat,c:Nat,o:Nat)->Nat:
 return 1 if a+b+c+2>3*o+3 and a+b+c<3*o+5 and sum(1 if a==o+du(i,0) and b==o+du(i,1) and c==o+du(i,2) else 0 for i in range(j))!=0 else 0 if w==0 else rem(w//7,w%7,a+2*du(w%7-1,0),b+2*du(w%7-1,1),c+2*du(w%7-1,2),o+2)
def mi(r:Nat,k:Nat,i:Nat)->Nat: return 2*pos(r,ed(r,k,0),i)+du(ed(r,k,2),i)
def cw(r:Nat,w:Nat,j:Nat,k:Nat)->Nat: return ti(ax(ed(r,k,2))) if k<ne(r) and rem(w,j,mi(r,k,0),mi(r,k,1),mi(r,k,2),8)==0 else 0
def lb(r:Nat,k:Nat,i:Nat,f:Nat,v:Nat)->Nat: return lab(off(r,k+1)+i)//pw(v)+(f if v==ed(r,k,0) else 0)+(f if v==ed(r,k,1) else 0)
def pc(r:Nat,v:Nat)->Nat: return pos(r,v,0)+9*pos(r,v,1)+81*pos(r,v,2)
def mc(r:Nat,k:Nat)->Nat: return mi(r,k,0)+20*mi(r,k,1)+400*mi(r,k,2)
def pp(r:Nat,k:Nat,i:Nat,f:Nat)->Nat: return pa(off(r,k+1)+i) if f==0 else pb(off(r,k+1)+i)
assert all(sz(r,0)==2 and lab(off(r,0))==0 and sz(r,148)==3 and all(pos(r,v,i)<=8 for v in range(nv(r)) for i in range(3)) and all(
 ed(r,k,0)<nv(r) and ed(r,k,1)<nv(r) and all(pos(r,ed(r,k,1),i)+1==pos(r,ed(r,k,0),i)+du(ed(r,k,2),i) for i in range(3))
 and all((k>=ne(r) or mc(r,j)!=mc(r,k)) and all(tm(r,k)//pw(v)%2==1 or pc(r,v)!=pc(r,ed(r,j,0)) and pc(r,v)!=pc(r,ed(r,j,1)) for v in range(nv(r))) for j in range(k))
 and all(err(off(r,k)+pp(r,k,i,0))+(err(off(r,k)+pp(r,k,i,1))//3+2 if k<ne(r) and i!=1 else 0)<=err(off(r,k+1)+i) and all(
  pp(r,k,i,f)<sz(r,k) and (pp(r,k,i,f)==1 and (i==1 or sum(lb(r,k,i,f,v)%2-tm(r,k)//pw(v)%2 for v in range(nv(r)))!=0) or
  pp(r,k,i,f)!=1 and i!=1 and all(lb(r,k,i,f,v)%2==lab(off(r,k)+pp(r,k,i,f))//pw(v)%2 for v in range(nv(r))))
  for f in range(2 if k<ne(r) else 1)) for i in range(sz(r,k+1))) for k in range(148)) for r in range(66))
assert all(v==u or pc(r,v)!=pc(r,u) for r in range(66) for v in range(nv(r)) for u in range(nv(r)))
assert all(lab(off(r,148))==0 and lab(off(r,148)+2)==3 and 2<=nv(r) and all(pos(r,0,i)==4 and pos(r,1,i)==3+du(r//11,i) for i in range(3)) for r in range(66))
def pq(i:Nat,f:Nat)->Nat: return pa(i) if f==0 else pb(i)
def tr(r:Nat,w:Nat,j:Nat)->Nat:
 def T0(i:Nat)->Nat: return 68719476736 if i==0 else 0
 c0=cw(r,w,j,0)
 o0=off(r,1)
 @table(sz(r,1))
 def T1(i:Nat)->Nat: return sum((16777216 if f==0 else c0)*T0(pq(o0+i,f))//16777216 for f in range(2))
 c1=cw(r,w,j,1)
 o1=off(r,2)
 @table(sz(r,2))
 def T2(i:Nat)->Nat: return sum((16777216 if f==0 else c1)*T1(pq(o1+i,f))//16777216 for f in range(2))
 c2=cw(r,w,j,2)
 o2=off(r,3)
 @table(sz(r,3))
 def T3(i:Nat)->Nat: return sum((16777216 if f==0 else c2)*T2(pq(o2+i,f))//16777216 for f in range(2))
 c3=cw(r,w,j,3)
 o3=off(r,4)
 @table(sz(r,4))
 … (576 more lines like those above)
 def T148(i:Nat)->Nat: return sum((16777216 if f==0 else c147)*T147(pq(o147+i,f))//16777216 for f in range(2))
 return T148(2)*16777216//(T148(0)+err(off(r,148)))
… (the rest is unrolled code or a table)
# The trie and the trial vector. The proof needs to know nothing about these.
@table(ns())
def cum(s:Nat)->Nat: return 1 if s==0 else cum(s-1)+sum(ch(s-1)//pw(d)%2 for d in range(6))
def find(k:Nat,s:Nat,p:Nat)->Nat: return p if k==0 else find(k-1,s,p+pw(k-1) if p+pw(k-1)<ns() and cum(p+pw(k-1))<=s else p)
@table(ns())
def par(s:Nat)->Nat: return find(30,s,0)
def kid(s:Nat,d:Nat)->Nat: return ch(s)//pw(d)%2*(cum(s)+sum(ch(s)//pw(j)%2 for j in range(d)))
@table(ns())
def word(s:Nat)->Nat: return 0 if s==0 else word(min(par(s),s-1))*7+sum(d+1 if kid(par(s),d)==s else 0 for d in range(6))
@table(ns(),7)
def nx(s:Nat,d:Nat)->Nat:
 f=0 if s==0 else 0 if par(s)==0 else nx(min(nx(min(par(s),s-1),6),s-1),word(s)%7-1)
 return f if d==6 else kid(s,d) if kid(s,d)>0 else 0 if s==0 else nx(min(f,s-1),d)
@table(ns(),6)
def op(s:Nat,d:Nat)->Nat: return rem(word(s),d,du(d,0),du(d,1),du(d,2),0)
@table(6,ns())
def gg(d:Nat,s:Nat)->Nat: return tr(d*11+lev(d,s)%11,word(s),d+1) if op(s,d)==0 and d<5 else 0
def dn(s:Nat,d:Nat)->Nat: return 4294967296 if d==0 else dn(s,d-1)*1073741824//(1073741824+ti(ax(d-1))*gg(d-1,s)//2**18)
@table(ns(),6)
def co(s:Nat,d:Nat)->Nat: return (1-op(s,d))*ti(ax(d))*dn(s,d+1)//2**24
def V0(s:Nat)->Nat: return 1073741824
@table(ns())
def V1(s:Nat)->Nat: return 1+sum(co(s,d)*V0(nx(s,d)) for d in range(6))//4294967296
# Left out here: 126 repetitive lines, which define V2, V3, V4, V5, V6, V7, V8, V9, V10, V11, V12, V13 and more.

def suf(a:Nat,b:Nat)->Nat: return 1 if a==0 else suf(a//7,b//7) if a%7==b%7 and b!=0 else 0
def bnd(s:Nat,k:Nat)->Real:
 t=ti(ax(6-k))/16777216
 return 0 if k==0 else (bnd(s,k-1)+t*V64(nx(s,6-k)))/(1+t*(gg(6-k,s)/16777216)) if op(s,6-k)==0 else bnd(s,k-1)
rate=show(bnd(0,6)/V64(0))
assert 0<ns() and word(0)==0
assert all(1<=V64(s) and bnd(s,6)<=0.99999999*V64(s) and all(nx(s,d)<ns() and suf(word(nx(s,d)),word(s)*7+d+1)==1 for d in range(6)) for s in range(ns()))
```

The certificate's arrays, by value or by size: ns = 2293264; ch: 2293264; lev: 6 × 2293264; sz: 66 × 149; off: 66 × 149; pa: 947651; pb: 947651; err: 947651; lab: 947651; tm: 66 × 149; ne: 66; nv: 66; pos: 66 × 64 × 3; ed: 66 × 148 × 3.

The calls to `show` printed:

```text
[0.9999989421952513074022019 +/- 3.96e-19]
```

## Proof for the lower bound

Comments that start with `-->` or `/->` are Lean's own output: what is new in the first goal and its hypotheses before the next tactic, apart from very long entries. In them, … is a subterm that hasn't changed since that goal or hypothesis was last shown.

```lean
section -- Base

noncomputable section
open Finset Problem
namespace I
def sg (a : Fin 2) : ℝ := 1 - 2 * (a.val : ℝ)
@[simp] lemma sg0 : sg 0 = 1 := by simp [sg]
@[simp] lemma sg1 : sg 1 = -1 := by norm_num [sg]
lemma sg_pm (a) : sg a = 1 ∨ sg a = -1 := by fin_cases a <;> simp
@[simp] lemma sg_sq (a) : sg a * sg a = 1 := by fin_cases a <;> simp
lemma sg_add (a b) : sg (a + b) = sg a * sg b := by fin_cases a <;> fin_cases b <;> simp
def ev {X} [Fintype X] (W f : X → ℝ) : ℝ := (∑ s, W s * f s) / ∑ s, W s
section
variable {V ι : Type} [Fintype V] [DecidableEq V] {f g W : (V → Fin 2) → ℝ}
def Ch (f : (V → Fin 2) → ℝ) : Prop := (∀ s r, f (s + r) = f s * f r) ∧ ∀ s, f s = 1 ∨ f s = -1
lemma Ch.one : Ch fun _ : V → Fin 2 => 1 := by simp [Ch]
lemma Ch.sp (x : V) : Ch fun s => sg (s x) := ⟨fun _ _ => sg_add _ _, fun _ => sg_pm _⟩
lemma Ch.mul (a : Ch f) (b : Ch g) : Ch fun s => f s * g s :=
  ⟨fun s r => by simp only [a.1, b.1]; ring, fun s => by have := a.2 s; have := b.2 s; /-> this✝ : f s = 1 ∨ f s = -1;  this : g s = 1 ∨ g s = -1  ⊢ (fun s => f s * g s) s = 1 ∨ (fun s => f s * g s) s = -1 -/ grind⟩
lemma Ch.sq (a : Ch f) (s) : f s * f s = 1 := by have := a.2 s; /-> this : f s = 1 ∨ f s = -1 -/ grind
lemma Ch.zero (a : Ch f) (r) (h : f r = -1) : ∑ s, f s = 0 := by
  have := Equiv.sum_comp (Equiv.addRight r) f
  --> this : ∑ i, f ((Equiv.addRight r) i) = ∑ i, f i
  simp [a.1, h] at this; /-> this : -∑ x, f x = ∑ x, f x -/ linarith
inductive Fw : ((V → Fin 2) → ℝ) → Prop
  | one : Fw fun _ => 1
  | mul {W f : _} (a b : ℝ) : Fw W → Ch f → 0 ≤ b → b ≤ a → Fw fun s => W s * (a + b * f s)
lemma Fw.nn (h : Fw W) (s) : 0 ≤ W s := by
  induction h with
  --> ⊢ 0 ≤ (fun x => 1) s
  | one => simp
  --> a b : ℝ;  a✝² : Fw W✝;  c : Ch f✝;  a✝¹ : 0 ≤ b;  a✝ : b ≤ a;  ih : 0 ≤ W✝ s
  --> ⊢ 0 ≤ (fun s => W✝ s * (a + b * f✝ s)) s
  | mul a b _ c _ _ ih => exact mul_nonneg ih (by cases c.2 s <;> nlinarith)
lemma Fw.g1 (h : Fw W) (c : Ch f) : 0 ≤ ∑ s, W s * f s := by
  induction h generalizing f with
  | one =>
    --> ⊢ 0 ≤ ∑ s, (fun x => 1) s * f s
    by_cases h : ∃ r, f r = -1
    --> h : ∃ r, f r = -1
    · obtain ⟨r, h⟩ := h; /-> r : V → Fin 2;  h : f r = -1 -/ simp [c.zero r h]
    --> h : ¬∃ r, f r = -1
    · exact sum_nonneg fun s _ => by have := c.2 s; /-> s : V → Fin 2;  x✝ : s ∈ univ;  this : f s = 1 ∨ f s = -1  ⊢ 0 ≤ (fun x => 1) s * f s -/ grind
  | mul a b _ d p q ih =>
    --> a b : ℝ;  a✝ : Fw W✝;  d : Ch f✝;  p : 0 ≤ b;  q : b ≤ a
    --> ih : ∀ {f : (V → Fin 2) → ℝ}, Ch f → 0 ≤ ∑ s, W✝ s * f s
    --> ⊢ 0 ≤ ∑ s, (fun s => W✝ s * (a + b * f✝ s)) s * f s
    refine (add_nonneg (mul_nonneg (p.trans q) (ih c)) (mul_nonneg p (ih (d.mul c)))).trans_eq ?_
    --> ⊢ a * ∑ s, W✝ s * f s + b * ∑ s, W✝ s * (f✝ s * f s) = ∑ s, (fun s => W✝ s * (a + b * f✝ s)) s * f s
    simp only [mul_sum, ← sum_add_distrib]; congr! 1; /-> x✝ : V → Fin 2;  a✝ : x✝ ∈ univ  ⊢ a * (W✝ x✝ * f x✝) + b * (W✝ x✝ * (f✝ x✝ * f x✝)) = W✝ x✝ * (a + b * f✝ x✝) * f x✝ -/ ring
lemma Fw.dup (h : Fw W) (r) : Fw fun s => W s * W (s + r) := by
  induction h with
  --> ⊢ Fw fun s => (fun x => 1) s * (fun x => 1) (s + r)
  | one => simpa using Fw.one
  | @mul W f a b _ c p q ih =>
    --> f : (V → Fin 2) → ℝ;  a b : ℝ;  c : Ch f;  p : 0 ≤ b;  q : b ≤ a;  ih : Fw fun s => W s * W (s + r)
    --> ⊢ Fw fun s => (fun s => W s * (a + b * f s)) s * (fun s => W s * (a + b * f s)) (s + r)
    convert ih.mul (a*a+b*b*f r) (a*b*(1+f r)) c ?_ ?_ using 2 with s
    --> s : V → Fin 2  ⊢ … = W s * W (s + r) * (a * a + b * b * f r + a * b * (1 + f r) * f s)
    · have := c.sq s; simp only [c.1]; /-> this : f s * f s = 1  ⊢ W s * (a + b * f s) * (W (s + r) * (a + b * (f s * f r))) = … -/ grind
    --> ⊢ 0 ≤ a * b * (1 + f r)
    all_goals rcases c.2 r with h | h <;> rw [h] <;> nlinarith
lemma Fw.g2 (h : Fw W) (c : Ch f) (d : Ch g) : ev W f * ev W g ≤ ev W fun s => f s * g s := by
  have : 0 ≤ ∑ s, ∑ r, W s * W r * (f s * g s - f s * g r) := by
    rw [sum_congr rfl fun s _ => (Equiv.sum_comp (Equiv.addLeft s) _).symm, sum_comm]
    --> ⊢ 0 ≤ ∑ y, ∑ x, W x * W ((Equiv.addLeft x) y) * (f x * g x - f x * g ((Equiv.addLeft x) y))
    refine sum_nonneg fun r _ => (mul_nonneg ((h.dup r).g1 (c.mul d)) (b := 1 - g r) (by have := d.2 r; grind)).trans_eq ?_
    --> r : V → Fin 2;  x✝ : r ∈ univ
    --> ⊢ (∑ s, W s * W (s + r) * (f s * g s)) * (1 - g r) = ∑ x, W x * W ((Equiv.addLeft x) r) * (f x * g x - f x * g ((Equiv.addLeft x) r))
    simp only [sum_mul, Equiv.coe_addLeft, d.1]; congr! 1; /-> a✝ : x✝ ∈ univ  ⊢ W x✝ * W (x✝ + r) * (f x✝ * g x✝) * (1 - g r) = W x✝ * W (x✝ + r) * (f x✝ * g x✝ - f x✝ * (g x✝ * g r)) -/ ring
  rcases eq_or_ne (∑ s, W s) 0 with z | z
  --> z : ∑ s, W s = 0
  · simp [ev, z]
  --> z : ∑ s, W s ≠ 0
  rw [ev, ev, ev, div_mul_div_comm, ← mul_div_mul_right (∑ s, W s * (_ * _)) _ z]
  --> ⊢ ((∑ s, W s * f s) * ∑ s, W s * g s) / ((∑ s, W s) * ∑ s, W s) ≤ ((∑ s, W s * (f s * g s)) * ∑ s, W s) / ((∑ s, W s) * ∑ s, W s)
  refine div_le_div_of_nonneg_right (sub_nonneg.1 (this.trans_eq ?_)) (mul_self_nonneg _)
  --> ⊢ ∑ s, ∑ r, W s * W r * (f s * g s - f s * g r) = (∑ s, W s * (f s * g s)) * ∑ s, W s - (∑ s, W s * f s) * ∑ s, W s * g s
  simp only [sum_mul_sum, ← sum_sub_distrib]; congr! 2; /-> x✝¹ : V → Fin 2;  a✝¹ : x✝¹ ∈ univ;  x✝ : V → Fin 2;  a✝ : x✝ ∈ univ  ⊢ W x✝¹ * W x✝ * (f x✝¹ * g x✝¹ - f x✝¹ * g x✝) = W x✝¹ * (f x✝¹ * g x✝¹) * W x✝ - W x✝¹ * f x✝¹ * (W x✝ * g x✝) -/ ring
lemma Fw.ev0 (h : Fw W) (c : Ch f) : 0 ≤ ev W f := div_nonneg (h.g1 c) (sum_nonneg fun s _ => h.nn s)
lemma Fw.ev1 (h : Fw W) (c : Ch f) : ev W f ≤ 1 :=
  div_le_one_of_le₀ (sum_le_sum fun s _ => mul_le_of_le_one_right (h.nn s) (by have := c.2 s; grind)) (sum_nonneg fun s _ => h.nn s)
def Fe (W : (V → Fin 2) → ℝ) := Fw W ∧ 0 < ∑ s, W s
lemma Fe.one : Fe fun _ : V → Fin 2 => 1 := ⟨.one, by simp⟩
lemma Fe.mul (h : Fe W) (c : Ch g) {t : ℝ} (p : 0 ≤ t ∧ t ≤ 1) : Fe fun s => W s * (1 + t * g s) := by
  refine ⟨h.1.mul _ _ c p.1 p.2, ?_⟩
  --> ⊢ 0 < ∑ s, (fun s => W s * (1 + t * g s)) s
  simp only [mul_add, mul_one, sum_add_distrib, mul_left_comm _ t, ← mul_sum]
  --> ⊢ 0 < ∑ x, W x + t * ∑ i, W i * g i
  nlinarith [h.2, h.1.g1 c]
lemma Fe.step (h : Fe W) (t : ℝ) (f g) : ev (fun s => W s * (1 + t * g s)) f = (ev W f + t * ev W fun s => g s * f s) / (1 + t * ev W g) := by
  simp only [ev, mul_add, add_mul, mul_one, sum_add_distrib, mul_assoc, mul_left_comm _ t, ← mul_sum]
  --> ⊢ (∑ x, W x * f x + t * ∑ i, W i * (g i * f i)) / (∑ x, W x + t * ∑ i, W i * g i) = ((∑ x, W x * f x) / ∑ x, W x + t * ((∑ x, W x * (g x * f x)) / ∑ x, W x)) / (1 + t * ((∑ s, W s * g s) / ∑ x, W x))
  have := h.2; /-> this : 0 < ∑ s, W s -/ field_simp
lemma Fe.prod (h : Fe W) {g : ι → _} (c : ∀ e, Ch (g e)) {t : ι → ℝ} (p : ∀ e, 0 ≤ t e ∧ t e ≤ 1) (E : Finset ι) :
    Fe (fun s => W s * ∏ e ∈ E, (1 + t e * g e s)) := by
  classical
  induction E using Finset.induction generalizing W with
  --> ⊢ Fe fun s => W s * ∏ e ∈ ∅, (1 + t e * g e s)
  | empty => simpa
  --> e : ι;  n : e ∉ E;  ih : ∀ {W : (V → Fin 2) → ℝ}, Fe W → Fe fun s => W s * ∏ e ∈ E, (1 + t e * g e s)
  --> ⊢ Fe fun s => W s * ∏ e ∈ insert e E, (1 + t e * g e s)
  | insert e E n ih => simpa only [prod_insert n, mul_assoc] using ih (h.mul (c e) (p e))
lemma Fe.mono (h : Fe W) (d : Ch f) {g : ι → _} (c : ∀ e, Ch (g e)) {t u : ι → ℝ} (p : ∀ e, 0 ≤ t e ∧ t e ≤ u e ∧ u e ≤ 1) (E : Finset ι) :
    ev (fun s => W s * ∏ e ∈ E, (1 + t e * g e s)) f ≤ ev (fun s => W s * ∏ e ∈ E, (1 + u e * g e s)) f := by
  classical
  induction E using Finset.induction generalizing W with
  --> ⊢ ev (fun s => W s * ∏ e ∈ ∅, (1 + t e * g e s)) f ≤ ev (fun s => W s * ∏ e ∈ ∅, (1 + u e * g e s)) f
  | empty => simp
  | insert e E n ih =>
    --> e : ι;  n : e ∉ E
    --> ih : ∀ {W : (V → Fin 2) → ℝ}, Fe W → ev (fun s => W s * ∏ e ∈ E, (1 + t e * g e s)) f ≤ ev (fun s => W s * ∏ e ∈ E, (1 + u e * g e s)) f
    --> ⊢ ev (fun s => W s * ∏ e ∈ insert e E, (1 + t e * g e s)) f ≤ ev (fun s => W s * ∏ e ∈ insert e E, (1 + u e * g e s)) f
    simp only [prod_insert n, ← mul_assoc]
    --> ⊢ ev (fun s => W s * (1 + t e * g e s) * ∏ e ∈ E, (1 + t e * g e s)) f ≤ ev (fun s => W s * (1 + u e * g e s) * ∏ e ∈ E, (1 + u e * g e s)) f
    obtain ⟨p1, p2, p3⟩ := p e
    --> p1 : 0 ≤ t e;  p2 : t e ≤ u e;  p3 : u e ≤ 1
    refine le_trans ?_ (ih (h.mul (c e) (by grind)))
    --> ⊢ … ≤ ev (fun s => W s * (1 + u e * g e s) * ∏ e ∈ E, (1 + t e * g e s)) f
    have k := h.prod c (t := t) (by grind) E
    --> k : Fe fun s => W s * ∏ e ∈ E, (1 + t e * g e s)
    simp only [mul_right_comm _ (1 + _ : ℝ)]
    --> ⊢ ev (fun s => (W s * ∏ e ∈ E, (1 + t e * g e s)) * (1 + t e * g e s)) f ≤ ev (fun s => (W s * ∏ e ∈ E, (1 + t e * g e s)) * (1 + u e * g e s)) f
    have a := k.1.ev0 (c e)
    --> a : 0 ≤ ev (fun s => W s * ∏ e ∈ E, (1 + t e * g e s)) (g e)
    rw [k.step, k.step, div_le_div_iff₀ (by nlinarith) (by nlinarith)]
    --> ⊢ (ev (fun s => W s * ∏ e ∈ E, (1 + t e * g e s)) f + t e * ev (fun s => W s * ∏ e ∈ E, (1 + t e * g e s)) fun s => g e s * f s) * (1 + u e * ev (fun s => W s * ∏ e ∈ E, (1 + t e * g e s)) (g e)) ≤ (ev (fun s => W s * ∏ e ∈ E, (1 + t e * g e s)) f + u e * ev (fun s => W s * ∏ e ∈ E, (1 + t e * g e s)) fun s => g e s * f s) * (1 + t e * ev (fun s => W s * ∏ e ∈ E, (1 + t e * g e s)) (g e))
    nlinarith [k.1.g2 (c e) d]
end
lemma exp_pm (K : ℝ) {x : ℝ} (h : x = 1 ∨ x = -1) : Real.exp (K * x) = Real.cosh K * (1 + Real.tanh K * x) := by
  rw [Real.tanh_eq_sinh_div_cosh]; field_simp
  --> ⊢ Real.exp (K * x) = Real.cosh K + x * Real.sinh K
  rcases h with rfl | rfl <;> simp [← sub_eq_add_neg]
lemma tanh_ok {K : ℝ} (h : 0 ≤ K) : 0 ≤ Real.tanh K ∧ Real.tanh K ≤ 1 :=
  ⟨by rw [Real.tanh_eq_sinh_div_cosh]; positivity, (Real.tanh_lt_one K).le⟩
lemma ev_exp {V ι : Type} [Fintype V] [DecidableEq V] {g : ι → (V → Fin 2) → ℝ} (c : ∀ e, Ch (g e)) (K : ι → ℝ) (E f) :
    ev (fun s => Real.exp (∑ e ∈ E, K e * g e s)) f = ev (fun s => 1 * ∏ e ∈ E, (1 + Real.tanh (K e) * g e s)) f := by
  simp only [ev, Real.exp_sum, exp_pm _ ((c _).2 _), prod_mul_distrib, mul_assoc, ← mul_sum, one_mul]
  --> ⊢ ((∏ x ∈ E, Real.cosh (K x)) * ∑ i, (∏ x ∈ E, (1 + Real.tanh (K x) * g x i)) * f i) / ((∏ x ∈ E, Real.cosh (K x)) * ∑ i, ∏ x ∈ E, (1 + Real.tanh (K x) * g x i)) = (∑ x, (∏ e ∈ E, (1 + Real.tanh (K e) * g e x)) * f x) / ∑ i, ∏ x ∈ E, (1 + Real.tanh (K x) * g x i)
  exact mul_div_mul_left _ _ (prod_pos fun _ _ => Real.cosh_pos _).ne'
lemma cpos (i) : 0 < coupling i := by fin_cases i <;> simp [coupling]
abbrev Cf (n : ℕ) := Problem.box n → Fin 2
def bs (n : ℕ) (x : Site) (s : Cf n) : ℝ := if h : x ∈ Problem.box n then sg (s ⟨x, h⟩) else 1
lemma bs_ch (n x) : Ch (bs n x) := by
  unfold bs; split_ifs
  --> h✝ : x ∈ Problem.box n  ⊢ Ch fun s => sg (s ⟨x, h✝⟩)
  exacts [.sp _, .one]
def bond (n) (e : Site × Fin 3) (s : Cf n) := bs n e.1 s * bs n (e.1 + Pi.single e.2 1) s
lemma bond_ch (n e) : Ch (bond n e) := (bs_ch _ _).mul (bs_ch _ _)
lemma mem_bx {n x} : x ∈ Problem.box n ↔ ∀ i, -(n:ℤ) ≤ x i ∧ x i ≤ n := by simp [Problem.box]
lemma mag_eq (b n) : magnetisation b n = ev (fun s => Real.exp (∑ e ∈ Problem.box (n+1) ×ˢ univ, b * coupling e.2 * bond n e s)) (bs n 0) := by
  let S (s : Cf n) : Finset Site := (univ.filter (s · = 1)).image (↑)
  have h (s x) : spin (S s) x = bs n x s := by
    by_cases h : x ∈ Problem.box n <;> simp [spin, bs, S, h]
    --> h : x ∈ Problem.box n  ⊢ (if s ⟨x, ⋯⟩ = 1 then -1 else 1) = sg (s ⟨x, ⋯⟩)
    generalize s _ = a; /-> a : Fin 2  ⊢ (if a = 1 then -1 else 1) = sg a -/ fin_cases a <;> simp
  have k (F : Finset Site → ℝ) : ∑ A ∈ (Problem.box n).powerset, F A = ∑ s, F (S s) := by
    refine (sum_nbij' S (fun A x => if x.1 ∈ A then 1 else 0) ?_ (by simp) ?_ ?_ (by simp)).symm
    --> ⊢ ∀ a ∈ univ, S a ∈ (Problem.box n).powerset
    · simp +contextual [S, subset_iff]
    --> ⊢ ∀ a ∈ univ, (fun x => if ↑x ∈ S a then 1 else 0) = a
    · intro s _; funext x; simp [S]; /-> s : Cf n;  a✝ : s ∈ univ;  x : ↥(Problem.box n)  ⊢ (if s x = 1 then 1 else 0) = s x -/ grind
    --> ⊢ ∀ a ∈ (Problem.box n).powerset, (S fun x => if ↑x ∈ a then 1 else 0) = a
    · intro A a; ext x; simp [S] at a ⊢; /-> A : Finset Site;  x : Site;  a : A ⊆ Problem.box n  ⊢ x ∈ A → x ∈ Problem.box n -/ exact fun h => a h
  simp only [magnetisation, k, weight, h, ev, sum_product, mul_sum, bond, mul_assoc, mul_comm (bs n 0 _)]
end I

end
end

section -- L.A


noncomputable section
open Finset Problem Numerics
namespace I
def tt (i : ℕ) : ℝ := ti i / 16777216
lemma tt_ok (i) : 0 ≤ tt i ∧ tt i ≤ 1/3 := by unfold tt ti; /-> ⊢ 0 ≤ ↑(if i = 0 then 4784178 else if i = 1 then 3632039 else 2442802) / 16777216 ∧ ↑(if i = 0 then 4784178 else if i = 1 then 3632039 else 2442802) / 16777216 ≤ 1 / 3 -/ split_ifs <;> norm_num
def dv (d : ℕ) : Site := fun i => du d i - 1
def mid (e : Site × Fin 3) : Site := 2 * e.1 + Pi.single e.2 1
lemma seq (a b : Site) : a = b ↔ a 0 = b 0 ∧ a 1 = b 1 ∧ a 2 = b 2 := by simp [funext_iff, Fin.forall_fin_succ]
lemma mid_inj (a b) : mid a = mid b ↔ a = b := by
  obtain ⟨x, i⟩ := a; obtain ⟨y, j⟩ := b
  --> x : Site;  i : Fin 3;  y : Site;  j : Fin 3  ⊢ mid (x, i) = mid (y, j) ↔ (x, i) = (y, j)
  fin_cases i <;> fin_cases j <;> simp [mid, seq] <;> omega
lemma dv_ex (d) : ∃ i : Fin 3, i = ax d ∧ (dv d = Pi.single i 1 ∨ dv d = -Pi.single i 1) := by
  rcases d with _|_|_|_|_|d <;> simp [Fin.exists_fin_succ, seq, dv, du, ax]
lemma dv_le (d i) : -1 ≤ dv d i ∧ dv d i ≤ 1 := by unfold dv du; /-> ⊢ -1 ≤ ↑(if ↑i = ax d then if d = 0 then 2 else if d = 1 then 2 else if d = 2 then 2 else if d = 3 then 0 else if d = 4 then 0 else 0 else 1) - 1 ∧ ↑(if ↑i = ax d then if d = 0 then 2 else if d = 1 then 2 else if d = 2 then 2 else if d = 3 then 0 else if d = 4 then 0 else 0 else 1) - 1 ≤ 1 -/ split_ifs <;> simp
open Classical in
def WW (n) (P : Set Site) (s : Cf n) : ℝ := 1 * ∏ e ∈ Problem.box (n+1) ×ˢ univ, (1 + (if mid e ∈ P then tt e.2 else 0) * bond n e s)
lemma WW_fe (n P) : Fe (WW n P) := Fe.one.prod (bond_ch n) (fun e => by have := tt_ok e.2; grind) _
variable {n : ℕ} {x : Site} {P Q : Set Site}
lemma WW_mono {f} (c : Ch f) (h : P ⊆ Q) : ev (WW n P) f ≤ ev (WW n Q) f :=
  Fe.one.mono c (bond_ch n) (fun e => by have := tt_ok e.2; grind) _
lemma WW_ins {d} (hx : x ∈ Problem.box n) (h : 2 * x + dv d ∉ P) :
    WW n (insert (2 * x + dv d) P) = fun s => WW n P s * (1 + tt (ax d) * (bs n x s * bs n (x + dv d) s)) := by
  obtain ⟨e, a, b, c, k⟩ : ∃ e ∈ Problem.box (n+1) ×ˢ univ, mid e = 2 * x + dv d ∧ e.2 = ax d ∧ ∀ s, bond n e s = bs n x s * bs n (x + dv d) s := by
    obtain ⟨i, a, b | b⟩ := dv_ex d <;> rw [mem_bx] at hx
    --> hx : ∀ (i : Fin 3), -↑n ≤ x i ∧ x i ≤ ↑n;  i : Fin 3;  a : ↑i = ax d;  b : dv d = Pi.single i 1
    · exact ⟨(x, i), by simp [mem_bx]; grind, by simp [mid, b], a, by simp [bond, b]⟩
    --> hx : ∀ (i : Fin 3), -↑n ≤ x i ∧ x i ≤ ↑n;  i : Fin 3;  a : ↑i = ax d;  b : dv d = -Pi.single i 1
    · exact ⟨(x + dv d, i), by have := dv_le d; simp [mem_bx]; grind, by simp [mid, b]; ring, a, by simp [bond, b, mul_comm]⟩
  rw [← b] at h ⊢; funext s
  --> h : mid e ∉ P;  s : Cf n
  --> ⊢ WW n (insert (mid e) P) s = WW n P s * (1 + tt (ax d) * (bs n x s * bs n (x + dv d) s))
  simp only [WW, one_mul, ← prod_erase_mul _ _ a, h, k, c, Set.mem_insert, if_true, if_false, zero_mul, add_zero, mul_one]
  --> ⊢ (∏ e_1 ∈ (Problem.box (n + 1) ×ˢ univ).erase e, (1 + (if mid e_1 ∈ insert (mid e) P then tt ↑e_1.2 else 0) * bond n e_1 s)) * … = (∏ e ∈ (Problem.box (n + 1) ×ˢ univ).erase e, (1 + (if mid e ∈ P then tt ↑e.2 else 0) * bond n e s)) * (1 + tt (ax d) * (bs n x s * bs n (x + dv d) s))
  congr 1; /-> ⊢ ∏ e_1 ∈ …, … = ∏ e ∈ …, … -/ exact prod_congr rfl fun f hf => by have := mid_inj f e; have := ne_of_mem_erase hf; /-> f : Site × Fin 3;  hf : f ∈ (Problem.box (n + 1) ×ˢ univ).erase e;  this✝ : mid f = mid e ↔ f = e;  this : f ≠ e  ⊢ 1 + (if mid f ∈ insert (mid e) P then tt ↑f.2 else 0) * bond n f s = 1 + (if mid f ∈ P then tt ↑f.2 else 0) * bond n f s -/ grind
lemma bs_flip (hx : x ∈ Problem.box n) (y s) : bs n y (s + Pi.single ⟨x, hx⟩ 1) = (if y = x then -1 else 1) * bs n y s := by
  unfold bs; /-> ⊢ (if h : y ∈ Problem.box n then sg ((s + Pi.single ⟨x, hx⟩ 1) ⟨y, h⟩) else 1) = (if y = x then -1 else 1) * if h : y ∈ Problem.box n then sg (s ⟨y, h⟩) else 1 -/ split_ifs <;> simp_all [sg_add]
lemma WW_zero (hx : x ∈ Problem.box n) (h : ∀ d < 6, 2 * x + dv d ∉ P) (f : Cf n → ℝ) (hf : ∀ s, f (s + Pi.single ⟨x, hx⟩ 1) = -f s) : ∑ s, WW n P s * f s = 0 := by
  have k (s) : WW n P (s + Pi.single ⟨x, hx⟩ 1) = WW n P s := by
    unfold WW; congr! 3 with e
    --> e : Site × Fin 3;  a✝ : e ∈ Problem.box (n + 1) ×ˢ univ
    --> ⊢ (if mid e ∈ P then tt ↑e.2 else 0) * bond n e (s + Pi.single ⟨x, hx⟩ 1) = (if mid e ∈ P then tt ↑e.2 else 0) * bond n e s
    obtain ⟨a, a6, ha, b, b6, hb⟩ := (by decide +kernel : ∀ i : Fin 3, ∃ a < 6, dv a = Pi.single i 1 ∧ ∃ b < 6, dv b = -Pi.single i 1) e.2
    --> a : ℕ;  a6 : a < 6;  ha : dv a = Pi.single e.2 1;  b : ℕ;  b6 : b < 6;  hb : dv b = -Pi.single e.2 1
    split_ifs with m
    --> m : mid e ∈ P  ⊢ tt ↑e.2 * bond n e (s + Pi.single ⟨x, hx⟩ 1) = tt ↑e.2 * bond n e s
    · rw [bond, bs_flip, bs_flip, if_neg, if_neg, one_mul, one_mul, bond] <;> rintro rfl
      --> hx : e.1 + Pi.single e.2 1 ∈ Problem.box n;  h : ∀ d < 6, 2 * (e.1 + Pi.single e.2 1) + dv d ∉ P
      --> hf : ∀ (s : Cf n), f (s + Pi.single ⟨e.1 + Pi.single e.2 1, hx⟩ 1) = -f s  ⊢ False
      · apply h b b6; convert m using 1; rw [mid, hb]; /-> ⊢ 2 * (e.1 + Pi.single e.2 1) + -Pi.single e.2 1 = 2 * e.1 + Pi.single e.2 1 -/ ring
      --> hx : e.1 ∈ Problem.box n;  h : ∀ d < 6, 2 * e.1 + dv d ∉ P
      --> hf : ∀ (s : Cf n), f (s + Pi.single ⟨e.1, hx⟩ 1) = -f s  ⊢ False
      · exact h a a6 (ha ▸ m)
    --> m : mid e ∉ P  ⊢ 0 * bond n e (s + Pi.single ⟨x, hx⟩ 1) = 0 * bond n e s
    · simp
  have := Equiv.sum_comp (Equiv.addRight (Pi.single ⟨x, hx⟩ 1 : Cf n)) fun s => WW n P s * f s
  --> this : ∑ i, WW n P ((Equiv.addRight (Pi.single ⟨x, hx⟩ 1)) i) * f ((Equiv.addRight (Pi.single ⟨x, hx⟩ 1)) i) = ∑ i, WW n P i * f i
  simp [k, hf] at this; /-> this : -∑ x, WW n P x * f x = ∑ i, WW n P i * f i -/ linarith
def Rm (w j : ℕ) (x m : Site) : Prop := (∃ i < j, m = 2 * x + dv i) ∨ if w = 0 then False else Rm (w/7) (w%7) (x - dv (w%7-1)) m
lemma rem_iff (w j a b c o : ℕ) (x m : Site) (h : m 0 + o + 1 = 2 * x 0 + a ∧ m 1 + o + 1 = 2 * x 1 + b ∧ m 2 + o + 1 = 2 * x 2 + c) : rem w j a b c o = 0 ↔ ¬Rm w j x m := by
  induction w using Nat.strong_induction_on generalizing j a b c o x with | _ w ih
  --> ih : ∀ m_1 < w, ∀ (j a b c o : ℕ) (x : Site), m 0 + ↑o + 1 = 2 * x 0 + ↑a ∧ m 1 + ↑o + 1 = 2 * x 1 + ↑b ∧ m 2 + ↑o + 1 = 2 * x 2 + ↑c → (rem m_1 j a b c o = 0 ↔ ¬Rm m_1 j x m)
  have e (i) : m = 2 * x + dv i ↔ a = o + du i 0 ∧ b = o + du i 1 ∧ c = o + du i 2 := by simp [seq, dv]; /-> ⊢ m 0 = 2 * x 0 + (↑(du i 0) - 1) ∧ m 1 = 2 * x 1 + (↑(du i 1) - 1) ∧ m 2 = 2 * x 2 + (↑(du i 2) - 1) ↔ … -/ omega
  have f (d) : du d 0 + du d 1 + du d 2 ∈ Set.Icc 2 4 := by rcases d with _|_|_|_|_|d <;> simp [du, ax]
  rw [rem, Rm]; simp only [e, Ne, sum_eq_zero_iff, ite_eq_right_iff, mem_range, one_ne_zero]
  --> ⊢ (if a + b + c + 2 > 3 * o + 3 ∧ a + b + c < 3 * o + 5 ∧ ¬∀ i < j, a = o + du i 0 ∧ b = o + du i 1 ∧ c = o + du i 2 → False then 1 else if w = 0 then 0 else rem (w / 7) (w % 7) (a + 2 * du (w % 7 - 1) 0) (b + 2 * du (w % 7 - 1) 1) (c + 2 * du (w % 7 - 1) 2) (o + 2)) = 0 ↔ ¬((∃ i < j, a = o + du i 0 ∧ b = o + du i 1 ∧ c = o + du i 2) ∨ if w = 0 then False else Rm (w / 7) (w % 7) (x - dv (w % 7 - 1)) m)
  split
  --> h✝ : a + b + c + 2 > 3 * o + 3 ∧ a + b + c < 3 * o + 5 ∧ ¬∀ i < j, a = o + du i 0 ∧ b = o + du i 1 ∧ c = o + du i 2 → False
  --> ⊢ 1 = 0 ↔ ¬((∃ i < j, a = o + du i 0 ∧ b = o + du i 1 ∧ c = o + du i 2) ∨ if w = 0 then False else Rm (w / 7) (w % 7) (x - dv (w % 7 - 1)) m)
  · grind
  --> h✝ : ¬(a + b + c + 2 > 3 * o + 3 ∧ a + b + c < 3 * o + 5 ∧ ¬∀ i < j, a = o + du i 0 ∧ b = o + du i 1 ∧ c = o + du i 2 → False)
  --> ⊢ (if w = 0 then 0 else …) = 0 ↔ …
  split
  --> h✝ : w = 0  ⊢ 0 = 0 ↔ ¬((∃ i < j, a = o + du i 0 ∧ b = o + du i 1 ∧ c = o + du i 2) ∨ False)
  · grind
  --> h✝ : ¬w = 0
  --> ⊢ rem (w / 7) (w % 7) (a + 2 * du (w % 7 - 1) 0) (b + 2 * du (w % 7 - 1) 1) (c + 2 * du (w % 7 - 1) 2) (o + 2) = 0 ↔ ¬((∃ i < j, a = o + du i 0 ∧ b = o + du i 1 ∧ c = o + du i 2) ∨ Rm (w / 7) (w % 7) (x - dv (w % 7 - 1)) m)
  rw [ih (w/7) (by omega) _ _ _ _ _ (x - dv (w%7-1)) (by simp [dv]; omega)]; clear ih; /-> ⊢ ¬… ↔ ¬((∃ i < j, a = o + du i 0 ∧ b = o + du i 1 ∧ c = o + du i 2) ∨ Rm (w / 7) (w % 7) (x - dv (w % 7 - 1)) m) -/ grind
lemma suf_ok (a b j x m) (h : suf a b = 1) : Rm a j x m → Rm b j x m := by
  induction a using Nat.strong_induction_on generalizing b j x with | _ a ih
  --> ih : ∀ m_1 < a, ∀ (b j : ℕ) (x : Site), suf m_1 b = 1 → Rm m_1 j x m → Rm b j x m
  rw [suf] at h; rw [Rm.eq_1 a, Rm.eq_1 b]; /-> h : (if a = 0 then 1 else if a % 7 = b % 7 ∧ b ≠ 0 then suf (a / 7) (b / 7) else 0) = 1  ⊢ ((∃ i < j, m = 2 * x + dv i) ∨ if a = 0 then False else Rm (a / 7) (a % 7) (x - dv (a % 7 - 1)) m) → (∃ i < j, m = 2 * x + dv i) ∨ if b = 0 then False else Rm (b / 7) (b % 7) (x - dv (b % 7 - 1)) m -/ grind
def Dp (n : ℕ) (x : Site) (r : ℕ) := ∀ i, -(n:ℤ) + r + 4 ≤ x i ∧ x i + r + 4 ≤ n
def pt (x : Site) (r v : ℕ) : Site := fun i => x i + pos r v i - 4
def md (x : Site) (r k : ℕ) : Site := 2 * pt x r (ed r k 0) + dv (ed r k 2)
def PK (x : Site) (r w j k : ℕ) : Set Site := {m | (∃ l < k, l < ne r ∧ m = md x r l) ∧ ¬Rm w j x m}
def ZK (n : ℕ) (x : Site) (r w j k : ℕ) (A : ℕ → ℕ) : ℝ := ∑ s, WW n (PK x r w j k) s * ∏ v ∈ range (nv r), bs n (pt x r v) s ^ A v
def vl (n : ℕ) (x : Site) (r w j k i : ℕ) : ℝ := if i = 1 then 0 else 68719476736 / Fintype.card (Cf n) * ZK n x r w j k fun v => lab (off r k + i) / pw v
def Iv (n x r w j k) (T : ℕ → ℕ) := ∀ i < sz r k, T i ≤ vl n x r w j k i ∧ vl n x r w j k i ≤ T i + err (off r k + i)
lemma pt_ne {r u v} (h : pc r u ≠ pc r v) : pt x r v ≠ pt x r u := by simp [seq, pt, pc] at *; /-> h : ¬pos r u 0 + 9 * pos r u 1 + 81 * pos r u 2 = pos r v 0 + 9 * pos r v 1 + 81 * pos r v 2  ⊢ pos r v 0 = pos r u 0 → pos r v 1 = pos r u 1 → ¬pos r v 2 = pos r u 2 -/ omega
lemma Iv.step (F : Facts) (hx : Dp n x 0) {r} (hr : r < 66) {w j k T} (h : Iv n x r w j k T) (hk : k < 148) :
    Iv n x r w j (k+1) fun i => T (pa (off r (k+1) + i)) + cw r w j k * T (pb (off r (k+1) + i)) / 16777216 := by
  obtain ⟨-, -, -, f1, f2⟩ := F.2.1 r hr
  --> f1 : ∀ v < nv r, ∀ i < 3, pos r v i ≤ 8
  have bx (v) (hv : v < nv r) : pt x r v ∈ Problem.box n := mem_bx.2 fun i => by have := f1 v hv i i.2; have := hx i; unfold pt; /-> v : ℕ;  hv : v < nv r;  i : Fin 3;  this✝ : pos r v ↑i ≤ 8;  this : -↑n + ↑0 + 4 ≤ x i ∧ x i + ↑0 + 4 ≤ ↑n  ⊢ -↑n ≤ x i + ↑(pos r v ↑i) - 4 ∧ x i + ↑(pos r v ↑i) - 4 ≤ ↑n -/ omega
  have nb (l) (hl : l ≤ k) : pt x r (ed r l 0) + dv (ed r l 2) = pt x r (ed r l 1) := funext fun i => by
    --> l : ℕ;  hl : l ≤ k;  i : Fin 3  ⊢ (pt x r (ed r l 0) + dv (ed r l 2)) i = pt x r (ed r l 1) i
    have := (f2 l (by omega)).2.2.1 i i.2; simp [pt, dv]; /-> this : pos r (ed r l 1) ↑i + 1 = pos r (ed r l 0) ↑i + du (ed r l 2) ↑i  ⊢ x i + ↑(pos r (ed r l 0) ↑i) - 4 + (↑(du (ed r l 2) ↑i) - 1) = x i + ↑(pos r (ed r l 1) ↑i) - 4 -/ omega
  obtain ⟨e0, e1, -, f3, f4⟩ := f2 k hk
  --> e0 : ed r k 0 < nv r;  e1 : ed r k 1 < nv r
  --> f3 : ∀ j < k, (k ≥ ne r ∨ mc r j ≠ mc r k) ∧ ∀ v < nv r, tm r k / pw v % 2 = 1 ∨ pc r v ≠ pc r (ed r j 0) ∧ pc r v ≠ pc r (ed r j 1)
  --> f4 : ∀ i < sz r (k + 1), (err (off r k + pp r k i 0) + if k < ne r ∧ i ≠ 1 then err (off r k + pp r k i 1) / 3 + 2 else 0) ≤ err (off r (k + 1) + i) ∧ ∀ f < if k < ne r then 2 else 1, pp r k i f < sz r k ∧ (pp r k i f = 1 ∧ (i = 1 ∨ ∑ v ∈ range (nv r), (lb r k i f v % 2 - tm r k / pw v % 2) ≠ 0) ∨ pp r k i f ≠ 1 ∧ i ≠ 1 ∧ ∀ v < nv r, lb r k i f v % 2 = lab (off r k + pp r k i f) / pw v % 2)
  intro i hi
  --> i : ℕ;  hi : i < sz r (k + 1)
  --> ⊢ ↑((fun i => …) i) ≤ vl n x r w j (k + 1) i ∧ vl n x r w j (k + 1) i ≤ ↑((fun i => T (pa (off r (k + 1) + i)) + cw r w j k * T (pb (off r (k + 1) + i)) / 16777216) i) + ↑(err (off r (k + 1) + i))
  obtain ⟨f5, f6⟩ := f4 i hi
  --> f5 : (err (off r k + pp r k i 0) + if k < ne r ∧ i ≠ 1 then err (off r k + pp r k i 1) / 3 + 2 else 0) ≤ err (off r (k + 1) + i)
  --> f6 : ∀ f < if k < ne r then 2 else 1, pp r k i f < sz r k ∧ (pp r k i f = 1 ∧ (i = 1 ∨ ∑ v ∈ range (nv r), (lb r k i f v % 2 - tm r k / pw v % 2) ≠ 0) ∨ pp r k i f ≠ 1 ∧ i ≠ 1 ∧ ∀ v < nv r, lb r k i f v % 2 = lab (off r k + pp r k i f) / pw v % 2)
  clear f1 f2 f4
  have key (f) (hf : f < if k < ne r then 2 else 1) : vl n x r w j k (pp r k i f) = if i = 1 then 0 else 68719476736 / Fintype.card (Cf n) * ZK n x r w j k (lb r k i f) := by
    obtain ⟨-, ⟨a, b | b⟩ | ⟨a, b, c⟩⟩ := f6 f hf
    --> a : pp r k i f = 1;  b : i = 1
    · rw [vl, if_pos a, if_pos b]
    --> a : pp r k i f = 1;  b : ∑ v ∈ range (nv r), (lb r k i f v % 2 - tm r k / pw v % 2) ≠ 0
    · obtain ⟨v, hv, b⟩ := exists_ne_zero_of_sum_ne_zero b
      --> v : ℕ;  hv : v ∈ range (nv r);  b : lb r k i f v % 2 - tm r k / pw v % 2 ≠ 0
      have hu := mem_range.1 hv
      --> hu : v < nv r
      rw [vl, if_pos a, ZK, WW_zero (bx v hu)]
      --> ⊢ 0 = if i = 1 then 0 else 68719476736 / ↑(Fintype.card (Cf n)) * 0
      · simp
      --> ⊢ ∀ d < 6, 2 * pt x r v + dv d ∉ PK x r w j k
      · rintro d - ⟨⟨l, hl, -, e⟩, -⟩
        --> d l : ℕ;  hl : l < k;  e : 2 * pt x r v + dv d = md x r l  ⊢ False
        obtain ⟨p, q⟩ := ((f3 l hl).2 v hu).resolve_left (by omega)
        --> p : pc r v ≠ pc r (ed r l 0);  q : pc r v ≠ pc r (ed r l 1)
        have p := pt_ne (x := x) p; have q := pt_ne (x := x) q
        --> p : pt x r (ed r l 0) ≠ pt x r v;  q : pt x r (ed r l 1) ≠ pt x r v
        rw [← nb l hl.le] at q; rw [md] at e
        --> e : 2 * pt x r v + dv d = 2 * pt x r (ed r l 0) + dv (ed r l 2)
        --> q : pt x r (ed r l 0) + dv (ed r l 2) ≠ pt x r v
        have : ∀ a b : Site, ∀ d c, 2 * a + dv d = 2 * b + dv c → b = a ∨ b + dv c = a := fun a b d c => by
          --> e : 2 * pt x r v + dv d✝ = 2 * pt x r (ed r l 0) + dv (ed r l 2);  a b : Site;  c : ℕ
          --> ⊢ 2 * a + dv d = 2 * b + dv c → b = a ∨ b + dv c = a
          obtain ⟨i, -, p | p⟩ := dv_ex d <;> obtain ⟨j, -, q | q⟩ := dv_ex c <;> rw [p, q] <;> clear * - <;> fin_cases i <;> fin_cases j <;> simp [seq] <;> omega
        exact (this _ _ _ _ e).elim p q
      --> ⊢ ∀ (s : Cf n), ∏ v_1 ∈ range (nv r), bs n (pt x r v_1) (s + Pi.single ⟨pt x r v, ⋯⟩ 1) ^ lb r k i f v_1 = -∏ v ∈ range (nv r), bs n (pt x r v) s ^ lb r k i f v
      · intro s
        --> s : Cf n
        simp only [bs_flip, mul_pow, prod_mul_distrib]
        --> ⊢ (∏ x_1 ∈ range (nv r), (if pt x r x_1 = pt x r v then -1 else 1) ^ lb r k i f x_1) * ∏ x_1 ∈ range (nv r), bs n (pt x r x_1) s ^ lb r k i f x_1 = …
        rw [prod_eq_single_of_mem v hv, if_pos rfl, Odd.neg_one_pow (Nat.odd_iff.2 (by omega)), neg_one_mul]
        --> ⊢ ∀ b ∈ range (nv r), b ≠ v → (if pt x r b = pt x r v then -1 else 1) ^ lb r k i f b = 1
        intro u p q
        --> u : ℕ;  p : u ∈ range (nv r);  q : u ≠ v
        --> ⊢ (if pt x r u = pt x r v then -1 else 1) ^ lb r k i f u = 1
        rw [if_neg (pt_ne ((F.2.2.1 r hr v hu u (mem_range.1 p)).resolve_left q.symm)), one_pow]
    --> a : pp r k i f ≠ 1;  b : i ≠ 1
    --> c : ∀ v < nv r, lb r k i f v % 2 = lab (off r k + pp r k i f) / pw v % 2
    · rw [vl, if_neg a, if_neg b, ZK, ZK]; congr! 4 with s _ v hv
      --> s : Cf n;  a✝ : s ∈ univ;  v : ℕ;  hv : v ∈ range (nv r)
      --> ⊢ bs n (pt x r v) s ^ (lab (off r k + pp r k i f) / pw v) = bs n (pt x r v) s ^ lb r k i f v
      have := (sq _).trans ((bs_ch n (pt x r v)).sq s)
      --> this : bs n (pt x r v) s ^ 2 = 1
      rw [pow_eq_pow_mod _ this, ← c v (mem_range.1 hv), ← pow_eq_pow_mod _ this]
  have z : 0 < if k < ne r then 2 else 1 := by split <;> simp
  obtain ⟨a0, b0⟩ := h _ (f6 0 z).1
  --> a0 : ↑(T (pp r k i 0)) ≤ vl n x r w j k (pp r k i 0)
  --> b0 : vl n x r w j k (pp r k i 0) ≤ ↑(T (pp r k i 0)) + ↑(err (off r k + pp r k i 0))
  have ri := rem_iff w j (mi r k 0) (mi r k 1) (mi r k 2) 8 x (md x r k) (by simp [md, pt, dv, mi]; /-> ⊢ 2 * (x 0 + ↑(pos r (ed r k 0) 0) - 4) + (↑(du (ed r k 2) 0) - 1) + 8 + 1 = 2 * x 0 + (2 * ↑(pos r (ed r k 0) 0) + ↑(du (ed r k 2) 0)) ∧ 2 * (x 1 + ↑(pos r (ed r k 0) 1) - 4) + (↑(du (ed r k 2) 1) - 1) + 8 + 1 = 2 * x 1 + (2 * ↑(pos r (ed r k 0) 1) + ↑(du (ed r k 2) 1)) ∧ 2 * (x 2 + ↑(pos r (ed r k 0) 2) - 4) + (↑(du (ed r k 2) 2) - 1) + 8 + 1 = 2 * x 2 + (2 * ↑(pos r (ed r k 0) 2) + ↑(du (ed r k 2) 2)) -/ omega)
  --> ri : rem w j (mi r k 0) (mi r k 1) (mi r k 2) 8 = 0 ↔ ¬Rm w j x (md x r k)
  simp only [show pa (off r (k+1) + i) = pp r k i 0 from rfl, show pb (off r (k+1) + i) = pp r k i 1 from rfl, cw]
  --> ⊢ ↑(T (pp r k i 0) + (if k < ne r ∧ rem w j (mi r k 0) (mi r k 1) (mi r k 2) 8 = 0 then ti (ax (ed r k 2)) else 0) * T (pp r k i 1) / 16777216) ≤ vl n x r w j (k + 1) i ∧ vl n x r w j (k + 1) i ≤ ↑(T (pp r k i 0) + (if k < ne r ∧ rem w j (mi r k 0) (mi r k 1) (mi r k 2) 8 = 0 then ti (ax (ed r k 2)) else 0) * T (pp r k i 1) / 16777216) + ↑(err (off r (k + 1) + i))
  split_ifs with c <;> rw [ri] at c
  --> c : k < ne r ∧ ¬Rm w j x (md x r k)
  --> ⊢ ↑(T (pp r k i 0) + ti (ax (ed r k 2)) * T (pp r k i 1) / 16777216) ≤ vl n x r w j (k + 1) i ∧ vl n x r w j (k + 1) i ≤ ↑(T (pp r k i 0) + ti (ax (ed r k 2)) * T (pp r k i 1) / 16777216) + ↑(err (off r (k + 1) + i))
  · have o : 1 < if k < ne r then 2 else 1 := by simp [c.1]
    obtain ⟨a1, b1⟩ := h _ (f6 1 o).1
    --> a1 : ↑(T (pp r k i 1)) ≤ vl n x r w j k (pp r k i 1)
    --> b1 : vl n x r w j k (pp r k i 1) ≤ ↑(T (pp r k i 1)) + ↑(err (off r k + pp r k i 1))
    have e : vl n x r w j (k+1) i = vl n x r w j k (pp r k i 0) + tt (ax (ed r k 2)) * vl n x r w j k (pp r k i 1) := by
      rw [key 0 z, key 1 o, vl, ZK, show PK x r w j (k+1) = insert (md x r k) (PK x r w j k) by clear * - c; ext; simp only [PK]; grind, md, WW_ins (bx _ e0), nb k le_rfl]
      · split; /-> h✝ : i = 1  ⊢ 0 = 0 + tt (ax (ed r k 2)) * 0 -/ simp
        --> h✝ : ¬i = 1
        --> ⊢ 68719476736 / ↑(Fintype.card (Cf n)) * ∑ s, (fun s => WW n (PK x r w j k) s * (1 + tt (ax (ed r k 2)) * (bs n (pt x r (ed r k 0)) s * bs n (pt x r (ed r k 1)) s))) s * ∏ v ∈ range (nv r), bs n (pt x r v) s ^ (lab (off r (k + 1) + i) / pw v) = 68719476736 / ↑(Fintype.card (Cf n)) * ZK n x r w j k (lb r k i 0) + tt (ax (ed r k 2)) * (68719476736 / ↑(Fintype.card (Cf n)) * ZK n x r w j k (lb r k i 1))
        simp only [ZK, lb, pow_add, prod_mul_distrib, pow_ite, pow_zero, prod_ite_eq', mem_range, e0, e1, if_true, mul_sum, ← sum_add_distrib]
        congr! 1; /-> x✝ : Cf n;  a✝ : x✝ ∈ univ  ⊢ (long) -/ ring
      --> ⊢ 2 * pt x r (ed r k 0) + dv (ed r k 2) ∉ PK x r w j k
      · rintro ⟨⟨l, hl, -, e⟩, -⟩
        --> l : ℕ;  hl : l < k;  e : 2 * pt x r (ed r k 0) + dv (ed r k 2) = md x r l  ⊢ False
        have := (f3 l hl).1; have := c.1; simp [seq, md, pt, dv] at e; unfold mc mi at *; omega
    obtain ⟨t0, t1⟩ := tt_ok (ax (ed r k 2))
    --> t0 : 0 ≤ tt (ax (ed r k 2));  t1 : tt (ax (ed r k 2)) ≤ 1 / 3
    have dd (a b : ℕ) : ((a / b : ℕ) : ℝ) ≤ a / b ∧ (a / b : ℝ) < (a / b : ℕ) + 1 := ⟨Nat.cast_div_le, by rw [← Nat.floor_div_eq_div (K := ℝ)]; /-> a b : ℕ  ⊢ ↑a / ↑b < ↑⌊↑a / ↑b⌋₊ + 1 -/ exact Nat.lt_floor_add_one _⟩
    obtain ⟨d1, d2⟩ := dd (ti (ax (ed r k 2)) * T (pp r k i 1)) 16777216
    --> d1 : ↑(ti (ax (ed r k 2)) * T (pp r k i 1) / 16777216) ≤ ↑(ti (ax (ed r k 2)) * T (pp r k i 1)) / ↑16777216
    --> d2 : ↑(ti (ax (ed r k 2)) * T (pp r k i 1)) / ↑16777216 < ↑(ti (ax (ed r k 2)) * T (pp r k i 1) / 16777216) + 1
    have d3 := (dd (err (off r k + pp r k i 1)) 3).2
    --> d3 : ↑(err (off r k + pp r k i 1)) / ↑3 < ↑(err (off r k + pp r k i 1) / 3) + 1
    have d4 := mul_le_mul_of_nonneg_right t1 (err (off r k + pp r k i 1)).cast_nonneg
    --> d4 : tt (ax (ed r k 2)) * ↑(err (off r k + pp r k i 1)) ≤ 1 / 3 * ↑(err (off r k + pp r k i 1))
    have d5 := mul_le_mul_of_nonneg_left a1 t0
    --> d5 : tt (ax (ed r k 2)) * ↑(T (pp r k i 1)) ≤ tt (ax (ed r k 2)) * vl n x r w j k (pp r k i 1)
    have d6 := mul_le_mul_of_nonneg_left b1 t0
    --> d6 : tt (ax (ed r k 2)) * vl n x r w j k (pp r k i 1) ≤ tt (ax (ed r k 2)) * (↑(T (pp r k i 1)) + ↑(err (off r k + pp r k i 1)))
    unfold tt at *; push_cast at d1 d2 d3 ⊢
    --> e : vl n x r w j (k + 1) i = vl n x r w j k (pp r k i 0) + ↑(ti (ax (ed r k 2))) / 16777216 * vl n x r w j k (pp r k i 1)
    --> t0 : 0 ≤ ↑(ti (ax (ed r k 2))) / 16777216;  t1 : ↑(ti (ax (ed r k 2))) / 16777216 ≤ 1 / 3
    --> d3 : ↑(err (off r k + pp r k i 1)) / 3 < ↑(err (off r k + pp r k i 1) / 3) + 1
    --> d4 : ↑(ti (ax (ed r k 2))) / 16777216 * ↑(err (off r k + pp r k i 1)) ≤ 1 / 3 * ↑(err (off r k + pp r k i 1))
    --> d5 : ↑(ti (ax (ed r k 2))) / 16777216 * ↑(T (pp r k i 1)) ≤ ↑(ti (ax (ed r k 2))) / 16777216 * vl n x r w j k (pp r k i 1)
    --> d6 : ↑(ti (ax (ed r k 2))) / 16777216 * vl n x r w j k (pp r k i 1) ≤ ↑(ti (ax (ed r k 2))) / 16777216 * …
    --> d1 : ↑(ti (ax (ed r k 2)) * T (pp r k i 1) / 16777216) ≤ ↑(ti (ax (ed r k 2))) * ↑(T (pp r k i 1)) / 16777216
    --> d2 : ↑(ti (ax (ed r k 2))) * ↑(T (pp r k i 1)) / 16777216 < ↑(ti (ax (ed r k 2)) * T (pp r k i 1) / 16777216) + 1
    --> ⊢ ↑(T (pp r k i 0)) + ↑(ti (ax (ed r k 2)) * T (pp r k i 1) / 16777216) ≤ vl n x r w j (k + 1) i ∧ vl n x r w j (k + 1) i ≤ ↑(T (pp r k i 0)) + ↑(ti (ax (ed r k 2)) * T (pp r k i 1) / 16777216) + ↑(err (off r (k + 1) + i))
    refine ⟨by linarith, ?_⟩
    --> ⊢ vl n x r w j (k + 1) i ≤ ↑(T (pp r k i 0)) + ↑(ti (ax (ed r k 2)) * T (pp r k i 1) / 16777216) + ↑(err (off r (k + 1) + i))
    by_cases i1 : i = 1
    --> i1 : i = 1
    · rw [vl, if_pos i1]; /-> ⊢ 0 ≤ ↑(T (pp r k i 0)) + ↑(ti (ax (ed r k 2)) * T (pp r k i 1) / 16777216) + ↑(err (off r (k + 1) + i)) -/ positivity
    --> i1 : ¬i = 1
    rw [if_pos ⟨c.1, i1⟩, ← Nat.cast_le (α := ℝ)] at f5; push_cast at f5; /-> f5 : ↑(err (off r k + pp r k i 0)) + (↑(err (off r k + pp r k i 1) / 3) + 2) ≤ ↑(err (off r (k + 1) + i)) -/ linarith
  --> c : ¬(k < ne r ∧ ¬Rm w j x (md x r k))
  --> ⊢ ↑(T (pp r k i 0) + 0 * T (pp r k i 1) / 16777216) ≤ vl n x r w j (k + 1) i ∧ vl n x r w j (k + 1) i ≤ ↑(T (pp r k i 0) + 0 * T (pp r k i 1) / 16777216) + ↑(err (off r (k + 1) + i))
  · have e : vl n x r w j (k+1) i = vl n x r w j k (pp r k i 0) := by
      rw [key 0 z, vl, ZK, show PK x r w j (k+1) = PK x r w j k by clear * - c; ext; simp only [PK]; grind]; /-> ⊢ (if i = 1 then 0 else 68719476736 / ↑(Fintype.card (Cf n)) * ∑ s, WW n (PK x r w j k) s * ∏ v ∈ range (nv r), bs n (pt x r v) s ^ (lab (off r (k + 1) + i) / pw v)) = if i = 1 then 0 else 68719476736 / ↑(Fintype.card (Cf n)) * ZK n x r w j k (lb r k i 0) -/ simp [ZK, lb]
    have := (Nat.cast_le (α := ℝ)).2 (le_self_add.trans f5)
    --> this : ↑(err (off r k + pp r k i 0)) ≤ ↑(err (off r (k + 1) + i))
    simp [e, a0]; /-> ⊢ vl n x r w j k (pp r k i 0) ≤ ↑(T (pp r k i 0)) + ↑(err (off r (k + 1) + i)) -/ linarith
lemma Iv.init (F : Facts) {r} (hr : r < 66) (n x w j) : Iv n x r w j 0 fun i => if i = 0 then 68719476736 else 0 := by
  obtain ⟨a, b, -⟩ := F.2.1 r hr
  --> a : sz r 0 = 2;  b : lab (off r 0) = 0
  intro i hi; rw [a] at hi; /-> i : ℕ;  hi : i < 2  ⊢ ↑((fun i => if i = 0 then 68719476736 else 0) i) ≤ vl n x r w j 0 i ∧ vl n x r w j 0 i ≤ ↑((fun i => if i = 0 then 68719476736 else 0) i) + ↑(err (off r 0 + i)) -/ interval_cases i <;> simp [vl, ZK, b, PK, WW]
lemma Iv.fin (F : Facts) {r} (hr : r < 66) {w j T} (h : Iv n x r w j 148 T) :
    (T 2 * 16777216 / (T 0 + err (off r 148)) : ℕ) / 16777216 ≤ ev (WW n {m | ¬Rm w j x m}) fun s => bs n x s * bs n (x + dv (r/11)) s := by
  obtain ⟨-, -, a, -⟩ := F.2.1 r hr
  --> a : sz r 148 = 3
  obtain ⟨b, c, d, e⟩ := F.2.2.2.1 r hr
  --> b : lab (off r 148) = 0;  c : lab (off r 148 + 2) = 3;  d : 2 ≤ nv r
  --> e : ∀ i < 3, pos r 0 i = 4 ∧ pos r 1 i = 3 + du (r / 11) i
  have p := (h 0 (by omega)).2; have q := (h 2 (by omega)).1
  --> p : vl n x r w j 148 0 ≤ ↑(T 0) + ↑(err (off r 148 + 0));  q : ↑(T 2) ≤ vl n x r w j 148 2
  have k (s) : ∏ v ∈ range (nv r), bs n (pt x r v) s ^ (3 / pw v) = bs n x s * bs n (x + dv (r/11)) s := by
    obtain ⟨u, v⟩ : pt x r 0 = x ∧ pt x r 1 = x + dv (r/11) := by constructor <;> funext i <;> have := e i i.2 <;> simp [pt, dv] <;> omega
    obtain ⟨l, hl⟩ := Nat.exists_eq_add_of_le' d
    --> l : ℕ;  hl : nv r = l + 2
    have this (k : ℕ) : 3 / (2 ^ k * 2 * 2) = 0 := Nat.div_eq_of_lt (by have := k.two_pow_pos; /-> k : ℕ;  this : 0 < 2 ^ k  ⊢ 3 < 2 ^ k * 2 * 2 -/ omega)
    simp [hl, prod_range_succ', pw, pow_succ, this, u, v, (bs_ch _ _).sq]; /-> ⊢ bs n (x + dv (r / 11)) s * bs n x s = bs n x s * bs n (x + dv (r / 11)) s -/ ring
  simp only [vl, ZK, add_zero, b, c, k, Nat.zero_div, pow_zero, prod_const_one, mul_one] at p q
  --> p : (if 0 = 1 then 0 else 68719476736 / ↑(Fintype.card (Cf n)) * ∑ x_1, WW n (PK x r w j 148) x_1) ≤ ↑(T 0) + ↑(err (off r 148))
  --> q : ↑(T 2) ≤ if 2 = 1 then 0 else 68719476736 / ↑(Fintype.card (Cf n)) * ∑ x_1, WW n (PK x r w j 148) x_1 * (bs n x x_1 * bs n (x + dv (r / 11)) x_1)
  rw [if_neg (by simp)] at p q
  --> p : 68719476736 / ↑(Fintype.card (Cf n)) * ∑ x_1, WW n (PK x r w j 148) x_1 ≤ ↑(T 0) + ↑(err (off r 148))
  --> q : ↑(T 2) ≤ 68719476736 / ↑(Fintype.card (Cf n)) * ∑ x_1, WW n (PK x r w j 148) x_1 * (bs n x x_1 * bs n (x + dv (r / 11)) x_1)
  refine le_trans ?_ (WW_mono (P := PK x r w j 148) ((bs_ch _ _).mul (bs_ch _ _)) fun _ h => h.2)
  --> ⊢ … ≤ ev (WW n (PK x r w j 148)) …
  have z : (0:ℝ) < 68719476736 / Fintype.card (Cf n) := by simp
  rw [ev, ← mul_div_mul_left (∑ _, _) _ z.ne']
  --> ⊢ … ≤ (68719476736 / ↑(Fintype.card (Cf n)) * ∑ x_1, WW n (PK x r w j 148) x_1 * (bs n x x_1 * bs n (x + dv (r / 11)) x_1)) / (68719476736 / ↑(Fintype.card (Cf n)) * ∑ s, WW n (PK x r w j 148) s)
  refine le_trans ?_ (div_le_div₀ ((Nat.cast_nonneg _).trans q) q (mul_pos z (WW_fe _ _).2) p)
  --> ⊢ ↑(T 2 * 16777216 / (T 0 + err (off r 148))) / 16777216 ≤ ↑(T 2) / (↑(T 0) + ↑(err (off r 148)))
  grw [Nat.cast_div_le]; push_cast; apply le_of_eq; /-> ⊢ ↑(T 2) * 16777216 / (↑(T 0) + ↑(err (off r 148))) / 16777216 = ↑(T 2) / (↑(T 0) + ↑(err (off r 148))) -/ ring
end I

end
end

section -- L.B

open Numerics I
lemma I.tr_ok (F : Facts) (n x) (hx : Dp n x 0) (r) (hr : r < 66) (w j) :
    tr r w j / 16777216 ≤ ev (WW n {m | ¬Rm w j x m}) fun s => bs n x s * bs n (x + dv (r/11)) s := by
  have st {k T} (h : Iv n x r w j k T) (l) (e : k < 148 ∧ l = k + 1) : Iv n x r w j l fun i => ∑ f ∈ Finset.range 2, (if f = 0 then 16777216 else cw r w j k) * T (pq (off r l + i) f) / 16777216 := by
    simpa [Finset.sum_range_succ, e.2, pq] using h.step F hx hr e.1
  have h := Iv.init F hr n x w j
  replace h := st h 1 (by decide)
  replace h := st h 2 (by decide)
  replace h := st h 3 (by decide)
  replace h := st h 4 (by decide)
  replace h := st h 5 (by decide)
  replace h := st h 6 (by decide)
  … (141 more lines like those above)
  replace h := st h 148 (by decide)
  have := Iv.fin F hr h
  dsimp only [tr]
  with_reducible exact this

end

section -- L.Main

noncomputable section
open Finset Problem Numerics
namespace I
attribute [local irreducible] V64 tr
def MM (n w j x) := ev (WW n {m | ¬Rm w j x m}) (bs n x)
set_option maxHeartbeats 300000 in
lemma decay (F : Facts) (n r : ℕ) : ∀ s < ns, ∀ x, Dp n x r → MM n (word s) 0 x ≤ 0.99999999 ^ r * V64 s := by
  induction r with
  --> ⊢ ∀ s < ns, ∀ (x : Site), Dp n x 0 → MM n (word s) 0 x ≤ 0.99999999 ^ 0 * ↑(V64 s)
  | zero => exact fun s hs x _ => ((WW_fe _ _).1.ev1 (bs_ch _ _)).trans (by simpa using (F.2.2.2.2.2.1 s hs).1)
  | succ r ih =>
  --> ih : ∀ s < ns, ∀ (x : Site), Dp n x r → MM n (word s) 0 x ≤ 0.99999999 ^ r * ↑(V64 s)
  --> ⊢ ∀ s < ns, ∀ (x : Site), Dp n x (r + 1) → MM n (word s) 0 x ≤ 0.99999999 ^ (r + 1) * ↑(V64 s)
  intro s hs x hx
  --> s : ℕ;  hs : s < ns;  x : Site;  hx : Dp n x (r + 1)
  obtain ⟨-, f1, f2⟩ := F.2.2.2.2.2.1 s hs
  --> f1 : bnd s 6 ≤ 0.99999999 * ↑(V64 s)
  --> f2 : ∀ d < 6, nx s d < ns ∧ suf (word (nx s d)) (word s * 7 + d + 1) = 1
  have bx : x ∈ Problem.box n := mem_bx.2 fun i => by have := hx i; /-> i : Fin 3;  this : -↑n + ↑(r + 1) + 4 ≤ x i ∧ x i + ↑(r + 1) + 4 ≤ ↑n  ⊢ -↑n ≤ x i ∧ x i ≤ ↑n -/ omega
  suffices ∀ k d, d + k = 6 → MM n (word s) d x ≤ 0.99999999 ^ r * bnd s k by grw [this 6 0 rfl, f1, pow_succ, mul_assoc]
  intro k
  --> k : ℕ  ⊢ ∀ (d : ℕ), d + k = 6 → MM n (word s) d x ≤ 0.99999999 ^ r * bnd s k
  induction k with
  | zero =>
    --> ⊢ ∀ (d : ℕ), d + 0 = 6 → MM n (word s) d x ≤ 0.99999999 ^ r * bnd s 0
    rintro d (rfl : d = 6)
    --> ⊢ MM n (word s) 6 x ≤ 0.99999999 ^ r * bnd s 0
    rw [MM, ev, WW_zero (P := {m | ¬Rm (word s) 6 x m}) bx (fun d h k => k (by rw [Rm]; exact .inl ⟨d, h, rfl⟩)) (bs n x) (by simp [bs_flip]), bnd]; /-> ⊢ 0 / ∑ s_1, WW n {m | ¬Rm (word s) 6 x m} s_1 ≤ 0.99999999 ^ r * if 0 = 0 then 0 else if op s (6 - 0) = 0 then (bnd s (0 - 1) + ↑(ti (ax (6 - 0))) / 16777216 * ↑(V64 (nx s (6 - 0)))) / (1 + ↑(ti (ax (6 - 0))) / 16777216 * (↑(gg (6 - 0) s) / 16777216)) else bnd s (0 - 1) -/ simp
  | succ k ik =>
  --> ik : ∀ (d : ℕ), d + k = 6 → MM n (word s) d x ≤ 0.99999999 ^ r * bnd s k
  --> ⊢ ∀ (d : ℕ), d + (k + 1) = 6 → MM n (word s) d x ≤ 0.99999999 ^ r * bnd s (k + 1)
  intro d hd
  --> d : ℕ;  hd : d + (k + 1) = 6
  have ri := rem_iff (word s) d (du d 0) (du d 1) (du d 2) 0 x (2 * x + dv d) (by simp [dv]; /-> ⊢ 2 * x 0 + (↑(du d 0) - 1) + 1 = 2 * x 0 + ↑(du d 0) ∧ 2 * x 1 + (↑(du d 1) - 1) + 1 = 2 * x 1 + ↑(du d 1) ∧ 2 * x 2 + (↑(du d 2) - 1) + 1 = 2 * x 2 + ↑(du d 2) -/ omega)
  --> ri : rem (word s) d (du d 0) (du d 1) (du d 2) 0 = 0 ↔ ¬Rm (word s) d x (2 * x + dv d)
  have e (m) : Rm (word s) (d+1) x m ↔ Rm (word s) d x m ∨ m = 2 * x + dv d := by rw [Rm, Rm.eq_1 _ d, Nat.exists_lt_succ_right, or_right_comm]
  have a := ik (d+1) (by omega)
  --> a : MM n (word s) (d + 1) x ≤ 0.99999999 ^ r * bnd s k
  rw [bnd]; simp only [show 6 - (k+1) = d by omega, Nat.succ_ne_zero, if_false, Nat.add_sub_cancel]
  --> ⊢ MM n (word s) d x ≤ 0.99999999 ^ r * if op s d = 0 then (bnd s k + ↑(ti (ax d)) / 16777216 * ↑(V64 (nx s d))) / (1 + ↑(ti (ax d)) / 16777216 * (↑(gg d s) / 16777216)) else bnd s k
  split_ifs with c <;> rw [Numerics.op, ri] at c
  swap
  --> c : ¬¬Rm (word s) d x (2 * x + dv d)  ⊢ MM n (word s) d x ≤ 0.99999999 ^ r * bnd s k
  · convert a using 1; unfold MM; congr 2; clear * - e c; /-> ⊢ {m | ¬Rm (word s) d x m} = {m | ¬Rm (word s) (d + 1) x m} -/ grind
  --> c : ¬Rm (word s) d x (2 * x + dv d)  ⊢ MM n (word s) d x ≤ 0.99999999 ^ r * (… / …)
  have b : ev (WW n {m | ¬Rm (word s) (d+1) x m}) (bs n (x + dv d)) ≤ 0.99999999 ^ r * V64 (nx s d) := by
    obtain ⟨p, q⟩ := f2 d (by omega)
    --> p : nx s d < ns;  q : suf (word (nx s d)) (word s * 7 + d + 1) = 1
    have dp : Dp n (x + dv d) r := fun i => by clear * - hx; have := hx i; have := dv_le d i; simp only [Pi.add_apply]; /-> i : Fin 3;  this✝ : -↑n + ↑(r + 1) + 4 ≤ x i ∧ x i + ↑(r + 1) + 4 ≤ ↑n;  this : -1 ≤ dv d i ∧ dv d i ≤ 1  ⊢ -↑n + ↑r + 4 ≤ x i + dv d i ∧ x i + dv d i + ↑r + 4 ≤ ↑n -/ omega
    refine le_trans ?_ (ih (nx s d) p (x + dv d) dp)
    --> ⊢ ev (WW n {m | ¬Rm (word s) (d + 1) x m}) (bs n (x + dv d)) ≤ MM n (word (nx s d)) 0 (x + dv d)
    unfold MM; refine WW_mono (bs_ch _ _) (Set.setOf_subset_setOf.2 fun m => mt fun k => ?_)
    --> ik : ∀ (d : ℕ), d + k✝ = 6 → MM n (word s) d x ≤ 0.99999999 ^ r * bnd s k✝;  hd : d + (k✝ + 1) = 6
    --> a : MM n (word s) (d + 1) x ≤ 0.99999999 ^ r * bnd s k✝;  m : Site
    --> k : Rm (word (nx s d)) 0 (x + dv d) m  ⊢ Rm (word s) (d + 1) x m
    have := suf_ok (word (nx s d)) (word s * 7 + d + 1) 0 (x + dv d) m q k
    --> this : Rm (word s * 7 + d + 1) 0 (x + dv d) m
    rw [Rm, show (word s * 7 + d + 1) / 7 = word s by omega, show (word s * 7 + d + 1) % 7 = d + 1 by omega] at this
    --> this : (∃ i < 0, m = 2 * (x + dv d) + dv i) ∨ if word s * 7 + d + 1 = 0 then False else Rm (word s) (d + 1) (x + dv d - dv (d + 1 - 1)) m
    simpa using this
  have fe := WW_fe n {m | ¬Rm (word s) (d+1) x m}
  --> fe : Fe (WW n {m | ¬Rm (word s) (d + 1) x m})
  have g : gg d s / 16777216 ≤ ev (WW n {m | ¬Rm (word s) (d+1) x m}) fun s => bs n x s * bs n (x + dv d) s := by
    unfold gg; split
    --> h✝ : op s d = 0 ∧ d < 5  ⊢ ↑(tr (d * 11 + lev d s % 11) (word s) (d + 1)) / 16777216 ≤ …
    · have := tr_ok F n x (fun i => by have := hx i; omega) (d * 11 + lev d s % 11) (by omega) (word s) (d+1); /-> this : ↑(tr (d * 11 + lev d s % 11) (word s) (d + 1)) / 16777216 ≤ ev (WW n {m | ¬Rm (word s) (d + 1) x m}) fun s_1 => bs n x s_1 * bs n (x + dv ((d * 11 + lev d s % 11) / 11)) s_1 -/ rwa [show (d * 11 + lev d s % 11) / 11 = d by omega] at this
    --> h✝ : ¬(op s d = 0 ∧ d < 5)
    --> ⊢ ↑0 / 16777216 ≤ ev (WW n {m | ¬Rm (word s) (d + 1) x m}) fun s => bs n x s * bs n (x + dv d) s
    · simpa using fe.1.ev0 ((bs_ch _ _).mul (bs_ch _ _))
  rw [MM, show {m | ¬Rm (word s) d x m} = insert (2 * x + dv d) {m | ¬Rm (word s) (d+1) x m} by clear * - e c; grind, WW_ins bx (by simp [e]), fe.step]
  --> ⊢ (ev (WW n {m | ¬Rm (word s) (d + 1) x m}) (bs n x) + tt (ax d) * ev (WW n {m | ¬Rm (word s) (d + 1) x m}) fun s => bs n x s * bs n (x + dv d) s * bs n x s) / (1 + tt (ax d) * ev (WW n {m | ¬Rm (word s) (d + 1) x m}) fun s => bs n x s * bs n (x + dv d) s) ≤ …
  simp only [mul_right_comm _ _ (bs n x _), (bs_ch _ _).sq, one_mul]
  --> ⊢ (… + tt (ax d) * ev … fun s => bs n (x + dv d) s) / … ≤ …
  have t := (tt_ok (ax d)).1
  --> t : 0 ≤ tt (ax d)
  have p := add_nonneg (fe.1.ev0 (bs_ch n x)) (mul_nonneg t (fe.1.ev0 (bs_ch n (x + dv d))))
  --> p : 0 ≤ ev (WW n {m | ¬Rm (word s) (d + 1) x m}) (bs n x) + tt (ax d) * ev (WW n {m | ¬Rm (word s) (d + 1) x m}) (bs n (x + dv d))
  have q := add_le_add a (mul_le_mul_of_nonneg_left b t)
  --> q : MM n (word s) (d + 1) x + tt (ax d) * ev (WW n {m | ¬Rm (word s) (d + 1) x m}) (bs n (x + dv d)) ≤ 0.99999999 ^ r * bnd s k + tt (ax d) * (0.99999999 ^ r * ↑(V64 (nx s d)))
  rw [MM, mul_left_comm, ← mul_add] at q
  --> q : ev … (bs n x) + tt (ax d) * ev (WW n {m | ¬Rm (word s) (d + 1) x m}) (bs n (x + dv d)) ≤ 0.99999999 ^ r * (bnd s k + tt (ax d) * ↑(V64 (nx s d)))
  rw [← mul_div_assoc _ (_ + _), ← tt]
  --> ⊢ … ≤ 0.99999999 ^ r * (bnd s k + tt (ax d) * ↑(V64 (nx s d))) / (1 + tt (ax d) * (↑(gg d s) / 16777216))
  generalize gg d s = u at g
  --> u : ℕ
  --> g : ↑u / 16777216 ≤ ev (WW n {m | ¬Rm (word s) (d + 1) x m}) fun s => bs n x s * bs n (x + dv d) s
  --> ⊢ … ≤ … / (1 + tt (ax d) * (↑u / 16777216))
  exact div_le_div₀ (p.trans q) q (by clear * - t; positivity) (add_le_add le_rfl (mul_le_mul_of_nonneg_left g t))
lemma lower (F : Facts) (h : be ≤ 1) : Lower be := by
  refine le_csInf (by simp) ?_
  --> ⊢ ∀ b ∈ insert 1 {β | 0 ≤ β ∧ Ordered β}, be ≤ b
  rintro b (rfl | ⟨b0, c, c0, hc⟩); /-> ⊢ be ≤ 1 -/ exact h
  --> b : ℝ;  b0 : 0 ≤ b;  c : ℝ;  c0 : 0 < c;  hc : ∀ (n : ℕ), c ≤ magnetisation b n
  by_contra! hb
  --> hb : b < be  ⊢ False
  have f1 := F.2.2.2.2.1.1; have f2 := F.2.2.2.2.1.2
  --> f1 : 0 < ns;  f2 : word 0 = 0
  have dp (r) : Dp (r+4) 0 r := fun i => by simp
  have dc (r) := decay F (r+4) r 0 f1 0 (dp r)
  --> dc : ∀ (r : ℕ), MM (r + 4) (word 0) 0 0 ≤ 0.99999999 ^ r * ↑(V64 0)
  generalize V64 0 = V at dc
  --> V : ℕ;  dc : ∀ (r : ℕ), MM (r + 4) (word 0) 0 0 ≤ 0.99999999 ^ r * ↑V
  obtain ⟨r, hr⟩ := (((tendsto_pow_atTop_nhds_zero_of_lt_one (r := (0.99999999:ℝ)) (by norm_num) (by norm_num)).mul_const (V : ℝ)).eventually_lt_const (u := c) (by rw [zero_mul]; exact c0)).exists
  --> r : ℕ;  hr : 0.99999999 ^ r * ↑V < c
  refine hr.not_ge ((hc (r+4)).trans (le_trans ?_ (dc r)))
  --> ⊢ magnetisation b (r + 4) ≤ MM (r + 4) (word 0) 0 0
  rw [mag_eq, ev_exp (bond_ch _), f2]
  --> ⊢ ev (fun s => 1 * ∏ e ∈ Problem.box (r + 4 + 1) ×ˢ univ, (1 + Real.tanh (b * coupling e.2) * bond (r + 4) e s)) (bs (r + 4) 0) ≤ MM (r + 4) 0 0 0
  refine Fe.one.mono (bs_ch _ _) (bond_ch _) (fun e => ?_) _
  --> e : Site × Fin 3
  --> ⊢ 0 ≤ Real.tanh (b * coupling e.2) ∧ (Real.tanh (b * coupling e.2) ≤ if mid e ∈ {m | ¬Rm 0 0 0 m} then tt ↑e.2 else 0) ∧ (if mid e ∈ {m | ¬Rm 0 0 0 m} then tt ↑e.2 else 0) ≤ 1
  have p := (cpos e.2).le
  --> p : 0 ≤ coupling e.2
  rw [if_pos (by show ¬_; rw [Rm]; /-> ⊢ ¬((∃ i < 0, mid e = 2 * 0 + dv i) ∨ if 0 = 0 then False else Rm (0 / 7) (0 % 7) (0 - dv (0 % 7 - 1)) (mid e)) -/ simp)]
  --> ⊢ 0 ≤ Real.tanh (b * coupling e.2) ∧ Real.tanh (b * coupling e.2) ≤ tt ↑e.2 ∧ tt ↑e.2 ≤ 1
  refine ⟨(tanh_ok (by positivity)).1, le_trans ?_ (F.1 e.2 e.2.2), by linarith [(tt_ok e.2).2]⟩
  --> ⊢ Real.tanh (b * coupling e.2) ≤ th (be * (1 - ↑↑e.2 / 4))
  have : ∀ i : Fin 3, 1 - (i.val : ℝ) / 4 = coupling i := by intro i; /-> i : Fin 3 -/ fin_cases i <;> norm_num [coupling]
  rw [this, th, Real.tanh_eq, div_le_div_iff₀ (by positivity) (by positivity)]
  --> ⊢ (Real.exp (b * coupling e.2) - Real.exp (-(b * coupling e.2))) * (Real.exp (be * coupling e.2) + Real.exp (-(be * coupling e.2))) ≤ (Real.exp (be * coupling e.2) - Real.exp (-(be * coupling e.2))) * (Real.exp (b * coupling e.2) + Real.exp (-(b * coupling e.2)))
  have : Real.exp (b * coupling e.2) * Real.exp (-(be * coupling e.2)) ≤ Real.exp (be * coupling e.2) * Real.exp (-(b * coupling e.2)) := by gcongr
  linarith
end I
theorem main : Facts → Lower (0.293289) :=
  fun F => I.lower F (by norm_num [be])

end
end
```

## Numerical facts for the upper bound

These assertions were checked in ball arithmetic. The proof assumes them, as the proposition `Facts` about exact real numbers, with their definitions in the namespace `Numerics`. A body of `...` stands for an array in the certificate.

```python
def cc(a:Nat)->Real: ...
def fa(a:Nat,b:Nat,c:Nat)->Real: ...
def ps(a:Nat,b:Nat,c:Nat,d:Nat)->Real: ...
def ma(a:Nat,b:Nat,c:Nat,d:Nat,e:Nat,f:Nat)->Real: ...
def ve(a:Nat,b:Nat,c:Nat,d:Nat,e:Nat,f:Nat)->Real: ...
def kk(a:Nat,b:Nat)->Real: ...
def top(a:Nat)->Real: ...
def nn(a:Nat,b:Nat)->Nat: ...
def pos(a:Nat,b:Nat,c:Nat)->Nat: ...
def pm(a:Nat,b:Nat)->Nat: ...
def hf(a:Nat)->Nat: ...
def ng(a:Nat)->Nat: ...
def gk(a:Nat,b:Nat)->Nat: ...
def ga(a:Nat,b:Nat,c:Nat,d:Nat)->Nat: ...
def gr(a:Nat,b:Nat,c:Nat)->Nat: ...
def gt(a:Nat,b:Nat,c:Nat)->Nat: ...
def go(a:Nat,b:Nat)->Nat: ...
def uh(a:Nat)->Nat: ...
def ul(a:Nat)->Nat: ...
def np(a:Nat)->Nat: ...
def pa(a:Nat,b:Nat,c:Nat)->Nat: ...
def nq(a:Nat)->Nat: ...
def qe(a:Nat)->Nat: ...
def qc(a:Nat)->Nat: ...
def qa(a:Nat,b:Nat,c:Nat)->Nat: ...
def qw(a:Nat,b:Nat)->Nat: ...
be=0.30795
def Kc(i:Nat)->Real: return be*(1-i/4)
def Cc(i:Nat)->Real: return 4/(1-exp(-Kc(i))**4)-2
@table(98)
def sj(j:Nat)->Real: return exp(j/2-8)
def aj(j:Nat)->Real: return 0.50003*sj(j)**2
def Eg(l:Nat)->Real: return exp(l/40000-37)
def rho(e:Real)->Real: return sum(aj(j)*exp(-sj(j)*e) for j in range(98))
def uu(j:Nat,i:Nat)->Real: return 4*sj(j)*cc(i)
assert all(0.1<=cc(i) and cc(i)<=0.4 and cc(i)*Cc(i)<=2 and 2<=Cc(i) and all(nn(j,i)<10**18 and (2*uu(j,i)<=nn(j,i) if j<34 else real(nn(j,i))+60<=uu(j,i)) for j in range(98)) for i in range(3))
assert Eg(0)<1e-16 and 5<=Eg(1560000) and all(1<=Eg(l)**2*rho(Eg(l+1)) for l in range(1560000))
def mu(m:Nat,x:Nat)->Real: return 0 if m<x else factorial(2*m)/(factorial(m+x)*factorial(2*m-(m+x)))/real(4)**m
def cf(j:Nat,i:Nat,m:Nat)->Real: return exp(-uu(j,i))*(uu(j,i)**nn(j,i)/factorial(nn(j,i))*2 if m==0 else uu(j,i)**(m-1)/factorial(m-1)) if j<34 else exp(-60) if m==0 else 1
def dg(j:Nat,i:Nat,m:Nat)->Nat: return m-1 if j<34 else m*nn(j,i)
def ln(j:Nat,i:Nat)->Nat: return nn(j,i)+1 if j<34 else 2
@table(98,3,2,16)
def bb(j:Nat,i:Nat,p:Nat,x:Nat)->Real: return sum(cf(j,i,m)*(mu(dg(j,i,m),x)-p*mu(dg(j,i,m)+1,x)) for m in range(ln(j,i)))
def co(d:Nat,i:Nat)->Nat: return d//16**i%16
def gi(i:Nat,d:Nat)->Real: return sum(4*cc(i)**2*aj(j)*prod(bb(j,k,1 if k==i else 0,co(d,k)) for k in range(3)) for j in range(98))
def pn(p:Nat,i:Nat)->Nat: return p//7**(2-i)%7
def qn(i:Nat,p:Nat,q:Nat,k:Nat)->Nat: return (pn(p,k)+pn(q,k)-1)+(1-(pn(p,k)+pn(q,k))) if k==i else (pn(p,k)-pn(q,k))+(pn(q,k)-pn(p,k))
@table(4,343,343)
def cl(i:Nat,p:Nat,q:Nat)->Nat: return sum(16**k*qn(i,p,q,k) for k in range(3))%4096
def pd(g:Nat,k:Nat)->Nat: return (pos(0,pa(0,g,0),k)-pos(0,pa(0,g,1),k))+(pos(0,pa(0,g,1),k)-pos(0,pa(0,g,0),k))
def pl(g:Nat)->Nat: return sum(16**k*pd(g,k) for k in range(3))%4096
assert all(co(cl(i,p,q),k)==qn(i,p,q,k) for i in range(4) for p in range(343) for q in range(343) for k in range(3)) and all(co(pl(g),k)==pd(g,k) for g in range(np(0)) for k in range(3))
@table(4,343,343)
def Z(i:Nat,p:Nat,q:Nat)->Real: return sum(fa(i,r,p)*fa(i,r,q) for r in range(343))
@table(4,4096)
def W(i:Nat,d:Nat)->Real: return sum(Z(i,p,q) if cl(i,p,q)==d else 0 for p in range(343) for q in range(343))
def ct(i:Nat)->Real: return sum(fa(i,r,p)**2 if pn(p,i)==0 else 0 for r in range(343) for p in range(343))
@table(3)
def cs(i:Nat)->Real: return ct(i)+sum(W(3,d)*gi(i,d) for d in range(4096))
def res(d:Nat)->Real: return sum(W(i,d)+(Kc(i)-2*cs(i) if 16**i==d else 0) for i in range(3))-W(3,d)-sum(kk(0,g) if pl(g)==d else 0 for g in range(np(0)))
zs=sum(abs(Z(3,p,q)) for p in range(343) for q in range(343))
fup=top(0)+res(0)+sum(cs(i)*Cc(i) for i in range(3))+show(sum(abs(res(d+1)) for d in range(4095)))+show(zs)*1.1e-6
def pv(p:Nat,q:Nat,r:Nat,s:Nat)->Real: return ps(p,q,r,s)+ps(q,p,s,r)+ps(r,s,p,q)+ps(s,r,q,p)
def ss(p:Nat,q:Nat)->Real: return (1-2*real(p))*(1-2*real(q))
def lw(p:Nat,q:Nat,r:Nat,s:Nat)->Real: return pv(p,q,r,s)+Kc(0)*(ss(p,q)+ss(r,s))/4+Kc(1)*(ss(p,r)+ss(q,s))/4
def bit(c:Nat,l:Nat,h:Nat,a:Nat)->Nat: return l//2**a%2 if a<hf(c) else h//2**(a-hf(c))%2
@table(2,2,16384,ng(0),2)
def ix(c:Nat,e:Nat,l:Nat,g:Nat,f:Nat)->Nat: return sum(2**j*bit(c,l*(1-e),l*e,ga(c,g,f,j)) for j in range(gk(c,g)))
@table(go(1,ng(1)))
def uv(i:Nat)->Nat: return uh(i)*256+ul(i)
def ut(c:Nat,g:Nat,j:Nat)->Nat: return uv(go(c,g)+min(j,2*(go(c,g+1)-go(c,g))-1-j))
@table(2,16384,np(0),2)
def px(c:Nat,l:Nat,g:Nat,e:Nat)->Nat: return bit(c,l*(1-e),l*e,pa(c,g,0))+bit(c,l*(1-e),l*e,pa(c,g,1))
def ph(c:Nat,l:Nat,h:Nat,f:Nat)->Nat: return 256*sum(ut(c,g,ix(c,0,l,g,f)+ix(c,1,h,g,f)) for g in range(ng(c)))+sum(pa(c,g,3-f)*((px(c,l,g,0)+px(c,h,g,1))%2) for g in range(np(c)))
@table(2)
def ks(c:Nat)->Real: return sum(kk(c,g) for g in range(np(c)))-top(c)
def qb(c:Nat,l:Nat,g:Nat,m:Nat)->Nat: return sum(l//2**qa(g,m,j)%2 if qa(g,m,j)<hf(c) else 0 for j in range(4))
@table(1,16384,nq(0))
def qo(c:Nat,l:Nat,g:Nat)->Nat: return qb(c,l,g,0)%2
@table(1,16384,nq(0),2)
def qt(c:Nat,l:Nat,g:Nat,p:Nat)->Nat: return sum(qw(g,m)*((p+qb(c,l,g,m+1))%2) for m in range(qc(g)))
@table(2)
def qs(c:Nat)->Nat: return sum(qw(g,m) for g in range(nq(c)) for m in range(qc(g)))
def Qh(c:Nat,l:Nat,h:Nat)->Real: return (real(qs(c))-2*sum(qt(c,h if qe(g)==0 else l,g,qo(c,l if qe(g)==0 else h,g)) for g in range(nq(c))))/1073741824
def Ph(c:Nat,l:Nat,h:Nat)->Real: return (real(ph(c,l,h,0))-ph(c,l,h,1))/1073741824+ks(c)+(0 if c==0 else 2*lw(bit(c,l,h,3),bit(c,l,h,2),bit(c,l,h,1),bit(c,l,h,0)))+Qh(c,l,h)
assert all(0<hf(c) and all(pos(c,0,i)==9 for i in range(3)) and all(all(pos(c,a,i)<18 for i in range(3)) and (a==0 or sum(pm(c,i)*pos(c,a,i) for i in range(3))<sum(pm(c,i)*9 for i in range(3))) for a in range(2*hf(c)))
 and all(pa(c,g,0)<2*hf(c) and pa(c,g,1)<2*hf(c) and kk(c,g)==(real(pa(c,g,2))-pa(c,g,3))/2147483648 for g in range(np(c)))
 and all(ga(c,g,0,j)<2*hf(c) and ga(c,g,1,j)<2*hf(c) and all(pos(c,ga(c,g,1,j),i)+pos(c,ga(c,g,0,j),i)==gt(c,g,i) if c==0 and gr(c,g,i)==1 else pos(c,ga(c,g,1,j),i)+18==gt(c,g,i)+pos(c,ga(c,g,0,j),i) for i in range(3)) for g in range(ng(c)) for j in range(gk(c,g)))
 and all(exp(Ph(c,2*l,h))+exp(Ph(c,2*l+1,h))<=1 for h in range(2**hf(c)) for l in range(2**(hf(c)-1))) for c in range(2))
def mA(p:Nat,q:Nat,a:Nat,r:Nat,s:Nat,b:Nat)->Real: return ma(p,q,a,r,s,b)+ma(r,s,b,p,q,a)
@table(2,2,2,2,2,2,2,2)
def fw(p:Nat,q:Nat,r:Nat,s:Nat,t:Nat,u:Nat,v:Nat,w:Nat)->Real: return 2*lw(p,r,t,v)-pv(p,r,t,v)+2*lw(q,s,u,w)-pv(q,s,u,w)+Kc(2)*(ss(p,q)+ss(r,s)+ss(t,u)+ss(v,w))/4
@table(7,2,2,4,4,2,2,4,4)
def mM(k:Nat,p:Nat,q:Nat,a:Nat,b:Nat,r:Nat,s:Nat,c:Nat,d:Nat)->Real: return mA(p,q,a,r,s,c)*mA(p,q,b,r,s,d) if k==0 else sum(mM(k-1,p,q,a,b,t,u,e,f)*mM(k-1,t,u,e,f,r,s,c,d) for t in range(2) for u in range(2) for e in range(4) for f in range(4))
assert (np(1)==0 and nq(1)==0) and hf(1)==10 and all(pos(1,a,i)==9-a//2**i%2 for a in range(4) for i in range(3)) and sum(mM(6,p,q,a,b,p,q,a,b) for p in range(2) for q in range(2) for a in range(4) for b in range(4))<=1 and sum(ve(p,q,a,t,u,b)**2 for p in range(2) for q in range(2) for a in range(4) for t in range(2) for u in range(2) for b in range(4))<=1 and show(exp(fup+top(1)+1e-9))<=show(sum(ve(p,q,a,t,u,b)*ve(r,s,c,v,w,d)*(mA(p,q,a,r,s,c)*mA(t,u,b,v,w,d)*exp(fw(p,q,r,s,t,u,v,w))) for p in range(2) for q in range(2) for a in range(4) for t in range(2) for u in range(2) for b in range(4) for r in range(2) for s in range(2) for c in range(4) for v in range(2) for w in range(2) for d in range(4)))
```

The certificate's arrays, by value or by size: ps: 2 × 2 × 2 × 2; ma: 2 × 2 × 4 × 2 × 2 × 4; ve: 2 × 2 × 4 × 2 × 2 × 4; nq = [90, 0]; qe: 90; qc: 90; qa: 90 × 81 × 4; qw: 90 × 80; cc = [0.3529, 0.2538, 0.1629]; fa: 4 × 343 × 343; kk: 2 × 70; top = [0.7903509348846448, 0.8094755414291922]; nn: 98 × 3; pos: 2 × 28 × 3; pm = [[1039, 1023, 1011], [1, 20, 0]]; hf = [13, 10]; ng = [28, 2]; gk: 2 × 28; ga: 2 × 28 × 2 × 30; gr: 2 × 28 × 3; gt: 2 × 28 × 3; go: 2 × 29; uh: 1807048; ul: 1807048; np = [70, 0]; pa: 2 × 70 × 4.

The calls to `show` printed:

```text
[0.05949622783396569681917364 +/- 4.71e-27]
[6.851056186469680945948199e-7 +/- 1.94e-30]
[4.963494394392944227557269 +/- 1.36e-25]
[4.963501474364569622713872 +/- 3.61e-26]
```

## Proof for the upper bound

What is the same as in the lower bound's proof, or nearly so, is left out.

```lean
-- Left out here: 37 repetitive declarations (sg, sg0, sg1, …, mag_eq).
section
noncomputable section
open Finset
namespace I
macro "esp " t:term : tactic => `(tactic| (rw [$t:term]; swap; (· intros; ring)))
def C0 (K : ℝ) : ℝ := 4 / (1 - Real.exp (-K) ^ 4) - 2
lemma bond_rp {K : ℝ} (h : 0 < K) : ∃ v t : Fin 2 → Fin 2 → ℝ, ∀ a b (x y z c : ℝ),
    Real.exp (K * (sg a * sg b)) * ((x + c * sg b) * (y + c * sg a) + z + c^2 * (C0 K - 2 * (sg a * sg b))) = ∑ e, v e a * v e b * ((x + c * t e a) * (y + c * t e b) + z) := by
  have q {x : ℝ} (h : 0 < x) : ∃ p, p ≠ 0 ∧ x = p ^ 2 := ⟨√x, by positivity, by simp [h.le]⟩
  obtain ⟨p, p0, hp⟩ := q (Real.cosh_pos K)
  --> p : ℝ;  p0 : p ≠ 0;  hp : Real.cosh K = p ^ 2
  obtain ⟨q, q0, hq⟩ := q (Real.sinh_pos_iff.2 h)
  --> q : ℝ;  q0 : q ≠ 0;  hq : Real.sinh K = q ^ 2
  have e1 := Real.cosh_add_sinh K; have e2 := Real.cosh_sub_sinh K; have e3 := Real.cosh_sq K
  --> e1 : Real.cosh K + Real.sinh K = Real.exp K;  e2 : Real.cosh K - Real.sinh K = Real.exp (-K)
  --> e3 : Real.cosh K ^ 2 = Real.sinh K ^ 2 + 1
  rw [hp, hq] at e1 e2 e3
  --> e1 : p ^ 2 + q ^ 2 = Real.exp K;  e2 : p ^ 2 - q ^ 2 = Real.exp (-K)
  --> e3 : (p ^ 2) ^ 2 = (q ^ 2) ^ 2 + 1
  have : C0 K = p^2/q^2 + q^2/p^2 := by
    rw [C0, ← e2, show 1 - (p^2-q^2)^4 = 4*p^2*q^2/(p^2+q^2)^2 by field_simp; grind]; field_simp; /-> ⊢ (p ^ 2 + q ^ 2) ^ 2 - p ^ 2 * q ^ 2 * 2 = p ^ 4 + q ^ 4 -/ ring
  refine ⟨![fun _ => p, fun a => q * sg a], ![fun a => q^2/p^2 * sg a, fun a => p^2/q^2 * sg a], fun a b x y z c => ?_⟩
  --> a b : Fin 2;  x y z c : ℝ
  --> ⊢ … = ∑ e, ![fun x => p, fun a => q * sg a] e a * ![fun x => p, fun a => q * sg a] e b * ((x + c * ![fun a => q ^ 2 / p ^ 2 * sg a, fun a => p ^ 2 / q ^ 2 * sg a] e a) * (y + c * ![fun a => q ^ 2 / p ^ 2 * sg a, fun a => p ^ 2 / q ^ 2 * sg a] e b) + z)
  fin_cases a <;> fin_cases b <;> simp [this, ← e1, ← e2] <;> field_simp <;> ring
lemma rp0 {V : Type} [Fintype V] [DecidableEq V] (o : V → V) (oo : ∀ x, o (o x) = x) (H : Finset V) (oH : ∀ x, o x ∈ H ↔ x ∉ H)
    {K : ℝ} (h : 0 < K) (b : V → ℝ) (S) (hS : S ⊆ H) (F A : (V → Fin 2) → ℝ) (d : ∀ s r, (∀ x ∈ H, s x = r x) → F s = F r ∧ A s = A r) :
    0 ≤ ∑ s, F s * F (s ∘ o) * Real.exp (K * ∑ x ∈ S, sg (s x) * sg (s (o x))) *
      ((A s + ∑ x ∈ S, b x * sg (s (o x))) * (A (s ∘ o) + ∑ x ∈ S, b x * sg (s x)) + ∑ x ∈ S, b x ^ 2 * (C0 K - 2 * (sg (s x) * sg (s (o x))))) := by
  induction S using Finset.induction generalizing F A with
  | empty =>
    --> hS : ∅ ⊆ H
    --> ⊢ 0 ≤ ∑ s, F s * F (s ∘ o) * Real.exp (K * ∑ x ∈ ∅, sg (s x) * sg (s (o x))) * ((A s + ∑ x ∈ ∅, b x * sg (s (o x))) * (A (s ∘ o) + ∑ x ∈ ∅, b x * sg (s x)) + ∑ x ∈ ∅, …)
    let m (p : (V → Fin 2) × (V → Fin 2)) := (H.piecewise p.1 (p.2 ∘ o), H.piecewise (p.1 ∘ o) p.2)
    have i : Function.Involutive m := fun p => by ext x : 2 <;> by_cases h : x ∈ H <;> simp [m, h, oH, oo]
    have := Fintype.sum_bijective m i.bijective (fun p => F p.1 * A p.1 * (F p.2 * A p.2)) (fun p => F p.1 * F (p.1 ∘ o) * (A p.1 * A (p.1 ∘ o))) fun p => by
      --> p : (V → Fin 2) × (V → Fin 2)
      --> ⊢ F p.1 * A p.1 * (F p.2 * A p.2) = F (m p).1 * F ((m p).1 ∘ o) * (A (m p).1 * A ((m p).1 ∘ o))
      simp only [d (m p).1 p.1 (by simp +contextual [m]), d ((m p).1 ∘ o) p.2 (by simp +contextual [m, oH, oo])]; /-> ⊢ F p.1 * A p.1 * (F p.2 * A p.2) = F p.1 * F p.2 * (A p.1 * A p.2) -/ ring
    --> this : ∑ x, F x.1 * A x.1 * (F x.2 * A x.2) = ∑ x, F x.1 * F (x.1 ∘ o) * (A x.1 * A (x.1 ∘ o))
    simp [Fintype.sum_prod_type, ← mul_sum, ← sum_mul] at this ⊢
    --> this : (∑ i, F i * A i) * ∑ i, F i * A i = 2 ^ Fintype.card V * ∑ i, F i * F (i ∘ o) * (A i * A (i ∘ o))
    --> ⊢ 0 ≤ ∑ x, F x * F (x ∘ o) * (A x * A (x ∘ o))
    exact nonneg_of_mul_nonneg_right (this ▸ mul_self_nonneg _) (by positivity)
  | insert x S n ih =>
    --> x : V;  n : x ∉ S
    --> ih : S ⊆ H → ∀ (F A : (V → Fin 2) → ℝ), (∀ (s r : V → Fin 2), (∀ x ∈ H, s x = r x) → F s = F r ∧ A s = A r) → 0 ≤ ∑ s, F s * F (s ∘ o) * Real.exp (K * ∑ x ∈ S, sg (s x) * sg (s (o x))) * ((A s + ∑ x ∈ S, b x * sg (s (o x))) * (A (s ∘ o) + ∑ x ∈ S, b x * sg (s x)) + ∑ x ∈ S, b x ^ 2 * (C0 K - 2 * (sg (s x) * sg (s (o x)))))
    --> hS : insert x S ⊆ H
    --> ⊢ 0 ≤ ∑ s, F s * F (s ∘ o) * Real.exp (K * ∑ x ∈ insert x S, sg (s x) * sg (s (o x))) * ((A s + ∑ x ∈ insert x S, b x * sg (s (o x))) * (A (s ∘ o) + ∑ x ∈ insert x S, b x * sg (s x)) + ∑ x ∈ insert x S, …)
    obtain ⟨v, t, e⟩ := bond_rp h
    --> v t : Fin 2 → Fin 2 → ℝ
    --> e : ∀ (a b : Fin 2) (x y z c : ℝ), Real.exp (K * (sg a * sg b)) * ((x + c * sg b) * (y + c * sg a) + z + c ^ 2 * (C0 K - 2 * (sg a * sg b))) = ∑ e, v e a * v e b * ((x + c * t e a) * (y + c * t e b) + z)
    rw [insert_subset_iff] at hS
    --> hS : x ∈ H ∧ S ⊆ H
    refine (sum_nonneg (s := univ) fun e _ => ih hS.2 (fun s => F s * v e (s x)) (fun s => A s + b x * t e (s x)) fun s r k => by simp [d s r k, k x hS.1]).trans_eq ?_
    rw [sum_comm]; congr! 1 with s
    --> s : V → Fin 2;  a✝ : s ∈ univ  ⊢ (long)
    simp only [sum_insert n, Fin.sum_univ_two, mul_add K, Real.exp_add, Function.comp_apply] at e ⊢
    --> e : ∀ (a b : Fin 2) (x y z c : ℝ), … = v 0 a * v 0 b * ((x + c * t 0 a) * (y + c * t 0 b) + z) + v 1 a * v 1 b * ((x + c * t 1 a) * (y + c * t 1 b) + z)
    --> ⊢ (long)
    linear_combination -F s * F (s ∘ o) * Real.exp (K * ∑ x ∈ S, sg (s x) * sg (s (o x))) * e (s x) (s (o x)) (A s + ∑ x ∈ S, b x * sg (s (o x))) (A (s ∘ o) + ∑ x ∈ S, b x * sg (s x)) (∑ x ∈ S, b x ^ 2 * (C0 K - 2 * (sg (s x) * sg (s (o x))))) (b x)
class Tor where
  j : ℕ
  K : Fin 3 → ℝ
  Kp : ∀ i, 0 < K i
variable [Tor]
open Tor (K Kp)
@[irreducible] def N : ℕ := 2 ^ (Tor.j + 6)
lemma N_ok : 64 ≤ N ∧ N % 2 = 0 := by have := Tor.j.two_pow_pos; rw [N, pow_add]; /-> this : 0 < 2 ^ Tor.j  ⊢ 64 ≤ 2 ^ Tor.j * 2 ^ 6 ∧ 2 ^ Tor.j * 2 ^ 6 % 2 = 0 -/ omega
instance : NeZero N := ⟨by have := N_ok; /-> this : 64 ≤ N ∧ N % 2 = 0  ⊢ N ≠ 0 -/ omega⟩
abbrev T := Fin 3 → ZMod N
abbrev ee (i : Fin 3) : T := Pi.single i 1
def ww (c : Fin 3 → ℝ) (x y : T) : ℝ := ∑ i, ((if y = x + ee i then c i / 2 else 0) + if x = y + ee i then c i / 2 else 0)
def En (c : Fin 3 → ℝ) (f : T → T → ℝ) := ∑ x, ∑ y, ww c x y * f x y
lemma En_eq (c) (f : T → T → ℝ) (h : ∀ x y, f x y = f y x) : En c f = ∑ i, c i * ∑ x, f x (x + ee i) := by
  simp only [En, ww, sum_mul]; rw [sum_comm_cycle]; congr! 1 with i
  --> i : Fin 3;  a✝ : i ∈ univ
  --> ⊢ ∑ x, ∑ y, ((if y = x + ee i then c i / 2 else 0) + if x = y + ee i then c i / 2 else 0) * f x y = c i * ∑ x, f x (x + ee i)
  simp only [add_mul, sum_add_distrib]; nth_rw 2 [sum_comm]; simp [h (_ + _), ← mul_sum]; /-> ⊢ c i / 2 * ∑ i_1, f i_1 (i_1 + ee i) + c i / 2 * ∑ i_1, f i_1 (i_1 + ee i) = c i * ∑ i_1, f i_1 (i_1 + ee i) -/ ring
def af (r : Fin 3 → Bool) (t : T) : T ≃ T := .piCongrRight fun i => if r i then .subLeft (t i) else .addLeft (t i)
lemma af_eq (r t x i) : af r t x i = if r i then t i - x i else t i + x i := by simp [af]; /-> ⊢ (if r i = true then Equiv.subLeft (t i) else Equiv.addLeft (t i)) (x i) = … -/ split <;> rfl
lemma af_tr (t x) : af (fun _ => false) t x = t + x := rfl
lemma ww_af (c r t x y) : ww c (af r t x) (af r t y) = ww c x y := by
  refine sum_congr rfl fun i _ => ?_
  --> i : Fin 3;  x✝ : i ∈ univ
  --> ⊢ ((if (af r t) y = (af r t) x + ee i then c i / 2 else 0) + if (af r t) x = (af r t) y + ee i then c i / 2 else 0) = (if y = x + ee i then c i / 2 else 0) + if x = y + ee i then c i / 2 else 0
  have h (x y) : af r t y = af r t x + ee i ↔ if r i then x = y + ee i else y = x + ee i := by
    split <;> simp only [funext_iff, Pi.add_apply, af_eq, Pi.single_apply] <;> exact forall_congr' fun k => by grind
  simp only [h]; /-> ⊢ ((if if r i = true then x = y + ee i else y = x + ee i then c i / 2 else 0) + if if r i = true then y = x + ee i else x = y + ee i then c i / 2 else 0) = … -/ cases r i <;> simp [add_comm]
lemma En_af (c r t) (f : T → T → ℝ) : En c (fun x y => f (af r t x) (af r t y)) = En c f :=
  Fintype.sum_equiv (af r t) _ _ fun x => Fintype.sum_equiv (af r t) _ _ fun y => by rw [ww_af]
def Hm (s : T → Fin 2) := En K fun x y => sg (s x) * sg (s y)
def ZZ := ∑ s, Real.exp (Hm s)
lemma ZZ_pos : 0 < ZZ := by unfold ZZ; /-> ⊢ 0 < ∑ s, Real.exp (Hm s) -/ positivity
def EV (f : (T → Fin 2) → ℝ) := (∑ s, Real.exp (Hm s) * f s) / ZZ
lemma EV_add (f g : _ → ℝ) : EV (fun s => f s + g s) = EV f + EV g := by simp [EV, mul_add, sum_add_distrib, add_div]
lemma EV_sub (f g : _ → ℝ) : EV (fun s => f s - g s) = EV f - EV g := by simp [EV, mul_sub, sub_div]
lemma EV_mul (c : ℝ) (f : _ → ℝ) : EV (fun s => c * f s) = c * EV f := by simp [EV, mul_left_comm _ c, ← mul_sum, mul_div]
lemma EV_c (c) : EV (fun _ => c) = c := by rw [EV, ← sum_mul]; /-> ⊢ (∑ i, Real.exp (Hm i)) * c / ZZ = c -/ exact mul_div_cancel_left₀ _ ZZ_pos.ne'
lemma EV_sum {ι : Type} (S : Finset ι) (f : ι → _ → ℝ) : EV (fun s => ∑ i ∈ S, f i s) = ∑ i ∈ S, EV (f i) := by
  simp only [EV, mul_sum, ← sum_div]; /-> ⊢ (∑ x, ∑ i ∈ S, Real.exp (Hm x) * f i x) / ZZ = (∑ i ∈ S, ∑ s, Real.exp (Hm s) * f i s) / ZZ -/ rw [sum_comm]
lemma EV_af (r t) (f : _ → ℝ) : EV (fun s => f (s ∘ af r t)) = EV f :=
  congrArg (· / ZZ) <| Fintype.sum_bijective _ (af r t).bijective.comp_right _ _ fun s => by rw [Hm, ← En_af K r t]; /-> ⊢ Real.exp (En K fun x y => sg (s ((af r t) x)) * sg (s ((af r t) y))) * (fun s => f (s ∘ ⇑(af r t))) s = Real.exp (Hm (s ∘ ⇑(af r t))) * f (s ∘ ⇑(af r t)) -/ rfl
def G (z : T) := EV fun s => sg (s z) * sg (s 0)
lemma EV_G (x y) : EV (fun s => sg (s x) * sg (s y)) = G (x - y) := by
  rw [← EV_af (fun _ => false) (-y)]; /-> ⊢ (EV fun s => sg ((s ∘ ⇑(af (fun x => false) (-y))) x) * sg ((s ∘ ⇑(af (fun x => false) (-y))) y)) = G (x - y) -/ simp [G, af_tr, neg_add_eq_sub]
lemma G_eq {x y : T} (h : ∀ i, y i = x i ∨ y i = -x i) : G x = G y := by
  rw [G, ← EV_af (fun i => y i = -x i) 0]; simp only [Function.comp, EV_G]; congr 1; ext i; simp [af_eq]; /-> i : Fin 3  ⊢ (if y i = -x i then -x i else x i) = y i -/ grind
def rf (i : Fin 3) := af (· = i) (-ee i)
lemma rf_eq (i x k) : rf i x k = if k = i then -1 - x k else x k := by simp [rf, af_eq]; /-> ⊢ (if k = i then -ee i k - x k else -ee i k + x k) = if k = i then -1 - x k else x k -/ grind
lemma rf_rf (i x) : rf i (rf i x) = x := by ext k; simp [rf_eq]; /-> k : Fin 3  ⊢ (if k = i then -1 - if k = i then -1 - x k else x k else if k = i then -1 - x k else x k) = x k -/ grind
def HH (i : Fin 3) : Finset T := {x | 2 * (x i).val < N}
def BB (i : Fin 3) := {x ∈ HH i | rf i x = x + ee i ∨ x = rf i x + ee i}
lemma val_ad (a b : ZMod N) : (a + b).val = a.val + b.val ∨ (a + b).val + N = a.val + b.val :=
  (lt_or_ge _ _).imp ZMod.val_add_of_lt fun h => (ZMod.val_add_val_of_le h).symm
lemma val1 : (1 : ZMod N).val = 1 := ZMod.val_one'' (by have := N_ok; /-> this : 64 ≤ N ∧ N % 2 = 0  ⊢ N ≠ 1 -/ omega)
lemma val_rf (a : ZMod N) : (-1 - a).val + a.val + 1 = N := by
  have p := val_ad (-1-a) a; have q := val_ad (-1) 1; have := a.val_lt; have := (-1-a).val_lt
  --> p : (-1 - a + a).val = (-1 - a).val + a.val ∨ (-1 - a + a).val + N = (-1 - a).val + a.val
  --> q : (-1 + 1).val = (-1).val + ZMod.val 1 ∨ (-1 + 1).val + N = (-1).val + ZMod.val 1
  --> this✝ : a.val < N;  this : (-1 - a).val < N
  simp [val1] at p q; /-> p : (-1).val = (-1 - a).val + a.val ∨ (-1).val + N = (-1 - a).val + a.val;  q : N = (-1).val + 1 -/ omega
lemma rf_H (i x) : rf i x ∈ HH i ↔ x ∉ HH i := by have := val_rf (x i); have := N_ok; simp [HH, rf_eq]; /-> this✝ : (-1 - x i).val + (x i).val + 1 = N;  this : 64 ≤ N ∧ N % 2 = 0  ⊢ 2 * (-1 - x i).val < N ↔ N ≤ 2 * (x i).val -/ omega
lemma mem_B {i} {x : T} (h : x i = 0) : x ∈ BB i := by
  have := N_ok; simp [BB, HH, h]; /-> this : 64 ≤ N ∧ N % 2 = 0  ⊢ 0 < N ∧ ((rf i) x = x + ee i ∨ x = (rf i) x + ee i) -/ exact ⟨by omega, .inr (by ext k; simp [rf_eq]; /-> k : Fin 3  ⊢ x k = (if k = i then -1 - x k else x k) + ee i k -/ grind)⟩
def Eh (i : Fin 3) (c : Fin 3 → ℝ) (f : T → T → ℝ) := ∑ x ∈ HH i, ∑ y ∈ HH i, ww c x y * f x y
lemma En_sp (i c) (f : T → T → ℝ) (h : ∀ x y, f x y = f y x) :
    En c f = Eh i c f + Eh i c (fun x y => f (rf i x) (rf i y)) + c i * ∑ x ∈ BB i, f x (rf i x) := by
  have s (g : T → ℝ) : ∑ x, g x = ∑ x ∈ HH i, g x + ∑ x ∈ HH i, g (rf i x) := by
    rw [← sum_add_sum_compl (HH i)]; congr 1; /-> ⊢ ∑ i ∈ (HH i)ᶜ, g i = ∑ x ∈ HH i, g ((rf i) x) -/ exact sum_equiv (rf i) (by simp [rf_H]) (by simp [rf_rf])
  have a {x y k} (p : x ∈ HH i) (q : y ∈ HH i) (e : rf i y = x + ee k ∨ x = rf i y + ee k) : k = i ∧ y = x ∧ ¬(rf i y = x + ee k ∧ x = rf i y + ee k) := by
    have := val_rf (y i); have := val_ad (x i) 1; have := val_ad (-1 - y i) 1; have := val1; have := N_ok
    --> this✝³ : (-1 - y i).val + (y i).val + 1 = N
    --> this✝² : (x i + 1).val = (x i).val + ZMod.val 1 ∨ (x i + 1).val + N = (x i).val + ZMod.val 1
    --> this✝¹ : (-1 - y i + 1).val = (-1 - y i).val + ZMod.val 1 ∨ (-1 - y i + 1).val + N = (-1 - y i).val + ZMod.val 1
    --> this✝ : ZMod.val 1 = 1;  this : 64 ≤ N ∧ N % 2 = 0
    simp [HH] at p q
    --> p : 2 * (x i).val < N;  q : 2 * (y i).val < N
    have u := e.imp (congrArg fun z => (z i).val) (congrArg fun z => (z i).val)
    --> u : ((rf i) y i).val = ((x + ee k) i).val ∨ (x i).val = (((rf i) y + ee k) i).val
    obtain rfl : k = i := by by_contra n; simp [rf_eq, n] at u; /-> n : ¬k = i;  u : (-1 - y i).val = (x i).val ∨ (x i).val = (-1 - y i).val  ⊢ False -/ omega
    --> ⊢ k = k ∧ y = x ∧ ¬((rf k) y = x + ee k ∧ x = (rf k) y + ee k)
    simp [rf_eq] at u
    --> u : (-1 - y k).val = (x k + 1).val ∨ (x k).val = (-1 - y k + 1).val
    refine ⟨rfl, funext fun l => ?_, fun w => ?_⟩
    --> l : Fin 3  ⊢ y l = x l
    · rcases eq_or_ne l k with rfl | n
      --> s : ∀ (g : T → ℝ), ∑ x, g x = ∑ x ∈ HH l, g x + ∑ x ∈ HH l, g ((rf l) x)
      --> e : (rf l) y = x + ee l ∨ x = (rf l) y + ee l;  this✝¹ : (-1 - y l).val + (y l).val + 1 = N
      --> this✝ : (x l + 1).val = (x l).val + ZMod.val 1 ∨ (x l + 1).val + N = (x l).val + ZMod.val 1
      --> this : (-1 - y l + 1).val = (-1 - y l).val + ZMod.val 1 ∨ (-1 - y l + 1).val + N = (-1 - y l).val + ZMod.val 1
      --> p : 2 * (x l).val < N;  q : 2 * (y l).val < N
      --> u : (-1 - y l).val = (x l + 1).val ∨ (x l).val = (-1 - y l + 1).val
      · exact ZMod.val_injective _ (by omega)
      --> n : l ≠ k
      · rcases e with e | e <;> simpa [rf_eq, n, eq_comm] using congrFun e l
    --> w : (rf k) y = x + ee k ∧ x = (rf k) y + ee k  ⊢ False
    · have v := w.imp (congrArg fun z => (z k).val) (congrArg fun z => (z k).val); simp [rf_eq] at v; /-> v : (-1 - y k).val = (x k + 1).val ∧ (x k).val = (-1 - y k + 1).val -/ omega
  have m : ∑ x ∈ HH i, ∑ y ∈ HH i, ww c x (rf i y) * f x (rf i y) = c i / 2 * ∑ x ∈ BB i, f x (rf i x) := by
    rw [BB, sum_filter, mul_sum]; congr! 1 with x p
    --> x : T;  p : x ∈ HH i
    --> ⊢ … = c i / 2 * if (rf i) x = x + ee i ∨ x = (rf i) x + ee i then f x ((rf i) x) else 0
    rw [sum_eq_single_of_mem x p, ww, Fintype.sum_eq_single i]
    --> ⊢ ((if (rf i) x = x + ee i then c i / 2 else 0) + if x = (rf i) x + ee i then c i / 2 else 0) * f x ((rf i) x) = …
    · have := @a x x i p p; clear * - this; /-> this : (rf i) x = x + ee i ∨ x = (rf i) x + ee i → i = i ∧ x = x ∧ ¬((rf i) x = x + ee i ∧ x = (rf i) x + ee i) -/ grind
    --> ⊢ ∀ (x_1 : Fin 3), x_1 ≠ i → ((if (rf i) x = x + ee x_1 then c x_1 / 2 else 0) + if x = (rf i) x + ee x_1 then c x_1 / 2 else 0) = 0
    · intro k; have := @a x x k p p; clear * - this; /-> k : Fin 3;  this : (rf i) x = x + ee k ∨ x = (rf i) x + ee k → k = i ∧ x = x ∧ ¬((rf i) x = x + ee k ∧ x = (rf i) x + ee k)  ⊢ k ≠ i → ((if (rf i) x = x + ee k then c k / 2 else 0) + if x = (rf i) x + ee k then c k / 2 else 0) = 0 -/ grind
    --> ⊢ ∀ b ∈ HH i, b ≠ x → ww c x ((rf i) b) * f x ((rf i) b) = 0
    · intro y q n; rw [ww, sum_eq_zero, zero_mul]; intro k; have := @a x y k p q; clear * - this n; /-> y : T;  n : y ≠ x;  k : Fin 3;  this : (rf i) y = x + ee k ∨ x = (rf i) y + ee k → k = i ∧ y = x ∧ ¬((rf i) y = x + ee k ∧ x = (rf i) y + ee k)  ⊢ k ∈ univ → ((if (rf i) y = x + ee k then c k / 2 else 0) + if x = (rf i) y + ee k then c k / 2 else 0) = 0 -/ grind
  have w (x y) : ww c (rf i y) x = ww c x (rf i y) := sum_congr rfl fun _ _ => add_comm _ _
  have v (x y) : ww c (rf i x) (rf i y) = _ := ww_af ..
  --> v : ∀ (x y : T), ww c ((rf i) x) ((rf i) y) = ww c x y
  simp only [En, Eh, s, sum_add_distrib, v]
  --> ⊢ ∑ x ∈ HH i, ∑ y ∈ HH i, ww c x y * f x y + ∑ x ∈ HH i, ∑ x_1 ∈ HH i, ww c x ((rf i) x_1) * f x ((rf i) x_1) + (∑ x ∈ HH i, ∑ y ∈ HH i, ww c ((rf i) x) y * f ((rf i) x) y + ∑ x ∈ HH i, ∑ x_1 ∈ HH i, ww c x x_1 * f ((rf i) x) ((rf i) x_1)) = ∑ x ∈ HH i, ∑ y ∈ HH i, ww c x y * f x y + ∑ x ∈ HH i, ∑ x_1 ∈ HH i, ww c x x_1 * f ((rf i) x) ((rf i) x_1) + c i * ∑ x ∈ BB i, f x ((rf i) x)
  rw [sum_comm (f := fun x y => ww c (rf i x) y * _), sum_congr rfl fun x _ => sum_congr rfl fun y _ => congrArg₂ (· * ·) (w x y) (h (rf i y) x), m]; /-> ⊢ … + c i / 2 * ∑ x ∈ BB i, f x ((rf i) x) + (c i / 2 * ∑ x ∈ BB i, f x ((rf i) x) + …) = … -/ ring
lemma rp (i) (b : T → ℝ) (A : (T → Fin 2) → ℝ) (d : ∀ s r, (∀ x ∈ HH i, s x = r x) → A s - ∑ x ∈ BB i, b x * sg (s (rf i x)) = A r - ∑ x ∈ BB i, b x * sg (r (rf i x))) :
    0 ≤ EV (fun s => A s * A (s ∘ rf i)) + (∑ x ∈ BB i, b x ^ 2) * (C0 (K i) - 2 * G (ee i)) := by
  have : 0 ≤ EV fun s => A s * A (s ∘ rf i) + ∑ x ∈ BB i, b x ^ 2 * (C0 (K i) - 2 * (sg (s x) * sg (s (rf i x)))) := by
    refine div_nonneg ((rp0 _ (rf_rf i) _ (rf_H i) (Kp i) b (BB i) (filter_subset _ _) (fun s => (Eh i K fun x y => sg (s x) * sg (s y)).exp) _ fun s r h => ⟨by simp +contextual [Eh, h], d s r h⟩).trans_eq ?_) ZZ_pos.le
    congr! 1; rw [Hm]; esp En_sp i; /-> x✝ : T → Fin 2;  a✝ : x✝ ∈ univ  ⊢ (long) -/ simp [Real.exp_add, rf_rf]
  simp only [EV_add, EV_sum, EV_mul, EV_sub, EV_c, EV_G] at this
  --> this : 0 ≤ (EV fun s => A s * A (s ∘ ⇑(rf i))) + ∑ x ∈ BB i, b x ^ 2 * (C0 (K i) - 2 * G (x - (rf i) x))
  rw [sum_mul]; convert this using 6 with x h
  --> x : T;  h : x ∈ BB i  ⊢ G (ee i) = G (x - (rf i) x)
  apply G_eq; intro k; /-> k : Fin 3  ⊢ (x - (rf i) x) k = ee i k ∨ (x - (rf i) x) k = -ee i k -/ rcases (mem_filter.1 h).2 with h | h <;> have := congrFun h k <;> simp at this ⊢ <;> grind
def Y (c : Fin 3 → ℝ) (h g : T → ℝ) := En c fun x y => (h x - h y) * (g x - g y)
def c2 (c : Fin 3 → ℝ) (i : Fin 3) := c i ^ 2 * (C0 (K i) - 2 * G (ee i))
lemma gd (c h) : EV (fun s => Y c h (fun x => sg (s x)) ^ 2) ≤ Y (c2 c) h h := by
  let Q (h) := EV (fun s => Y c h (fun x => sg (s x)) ^ 2) - Y (c2 c) h h
  let n (h : T → ℝ) := En 1 fun x y => (h x - h y) ^ 2
  have qa (h : T → ℝ) (r t) : Q (h ∘ af r t) = Q h := by
    refine congrArg₂ (· - ·) ((EV_af r t _).symm.trans ?_) (En_af _ r t fun x y => (h x - h y) * (h x - h y))
    --> ⊢ (EV fun s => (Y c (h ∘ ⇑(af r t)) fun x => sg ((s ∘ ⇑(af r t)) x)) ^ 2) = EV fun s => (Y c h fun x => sg (s x)) ^ 2
    congr! 3 with s; /-> s : T → Fin 2  ⊢ (Y c (h ∘ ⇑(af r t)) fun x => sg ((s ∘ ⇑(af r t)) x)) = Y c h fun x => sg (s x) -/ exact En_af _ r t fun x y => (h x - h y) * (sg (s x) - sg (s y))
  obtain ⟨f, hf, m⟩ := exists_max_image (Fintype.piFinset fun _ : T => univ.image h) (fun f => toLex (Q f, -n f)) ⟨h, by simp⟩
  --> f : T → ℝ;  hf : f ∈ Fintype.piFinset fun x => image h univ
  --> m : ∀ x' ∈ Fintype.piFinset fun x => image h univ, toLex (Q x', -n x') ≤ toLex (Q f, -n f)
  simp only [Fintype.mem_piFinset, Prod.Lex.toLex_le_toLex'] at hf m
  --> hf : ∀ (a : T), f a ∈ image h univ
  --> m : ∀ (x' : T → ℝ), (∀ (a : T), x' a ∈ image h univ) → Q x' ≤ Q f ∧ (Q x' = Q f → -n x' ≤ -n f)
  suffices e : ∀ i x, f (x + ee i) = f x by
    --> e : ∀ (i : Fin 3) (x : T), f (x + ee i) = f x
    have z (c g) : Y c f g = 0 := by rw [Y]; esp En_eq; /-> ⊢ ∑ i, c i * ∑ x, (f x - f (x + ee i)) * (g x - g (x + ee i)) = 0 -/ simp [e]
    simpa [Q, z, EV_c] using (m h (by simp)).1
  intro i t
  --> i : Fin 3;  t : T  ⊢ f (t + ee i) = f t
  let g := f ∘ af (fun _ => false) (t + ee i)
  rw [← show Q g = Q f from qa .., ← show n g = n f from En_af _ _ _ fun x y => (f x - f y) ^ 2] at m
  --> m : ∀ (x' : T → ℝ), (∀ (a : T), x' a ∈ image h univ) → Q x' ≤ Q g ∧ (Q x' = Q g → -n x' ≤ -n g)
  let p (g : T → ℝ) (x) := g (if x ∈ HH i then x else rf i x)
  have p1 (g x) (h : x ∈ HH i) : p g x = g x := by simp [p, h]
  have p3 (g x) (h : x ∈ BB i) := p1 g x (mem_filter.1 h).1
  --> p3 : ∀ (g : T → ℝ), ∀ x ∈ BB i, p g x = g x
  have p2 (g x) : p g (rf i x) = p g x := by simp [p, rf_H, rf_rf]
  let P (g : T → ℝ) (s : T → Fin 2) := Eh i c (fun x y => (g x - g y) * (sg (s x) - sg (s y))) + c i * ∑ x ∈ BB i, g x * (sg (s x) - sg (s (rf i x)))
  have y (g s) : Y c g (fun x => sg (s x)) = P g s + P (g ∘ rf i) (s ∘ rf i) := by
    rw [Y]; esp En_sp i; simp [P, rf_rf, sub_mul, mul_sub]; ring
  have y2 (g s) : Y c (p g) (fun x => sg (s x)) = P g s + P g (s ∘ rf i) := by
    simp +contextual only [y, P, Eh, Function.comp, p1, p2, p3]
  have z (c) : Y c (p g) (p g) + Y c (p (g ∘ rf i)) (p (g ∘ rf i)) + 2 * c i * ∑ x ∈ BB i, (g (rf i x) - g x) ^ 2 = 2 * Y c g g ∧ Y c (g ∘ rf i) (g ∘ rf i) = Y c g g := by
    simp only [Y, ← sq]; refine ⟨?_, En_af _ _ _ fun x y => (g x - g y) ^ 2⟩
    --> ⊢ ((En c fun x y => (p g x - p g y) ^ 2) + En c fun x y => (p (g ∘ ⇑(rf i)) x - p (g ∘ ⇑(rf i)) y) ^ 2) + … = 2 * En c fun x y => (g x - g y) ^ 2
    esp En_sp i; esp En_sp i; esp En_sp i; rw [sum_congr rfl fun x _ => sub_sq_comm (g (rf i x)) _]; simp +contextual only [Eh, Function.comp_apply, p1, p2, p3, sub_self, zero_pow two_ne_zero, sum_const_zero]; ring
  have r := rp i (fun x => c i * (g (rf i x) - g x)) (fun s => P g s - P (g ∘ rf i) s) fun s r h => by
    --> hf : ∀ (a : T), f a ∈ image h✝ univ
    --> m : ∀ (x' : T → ℝ), (∀ (a : T), x' a ∈ image h✝ univ) → Q x' ≤ Q g ∧ (Q x' = Q g → -n x' ≤ -n g)
    --> s r : T → Fin 2;  h : ∀ x ∈ HH i, s x = r x
    --> ⊢ P g s - P (g ∘ ⇑(rf i)) s - ∑ x ∈ BB i, c i * (g ((rf i) x) - g x) * sg (s ((rf i) x)) = P g r - P (g ∘ ⇑(rf i)) r - ∑ x ∈ BB i, c i * (g ((rf i) x) - g x) * sg (r ((rf i) x))
    have k (x) (a : x ∈ BB i) := h x (mem_filter.1 a).1
    --> k : ∀ x ∈ BB i, s x = r x
    simp +contextual only [P, Eh, h, k, mul_sub, sub_mul, sum_sub_distrib, mul_assoc, ← mul_sum, Function.comp]; ring
  --> r : 0 ≤ (EV fun s => (P g s - P (g ∘ ⇑(rf i)) s) * (P g (s ∘ ⇑(rf i)) - P (g ∘ ⇑(rf i)) (s ∘ ⇑(rf i)))) + (∑ x ∈ BB i, (c i * (g ((rf i) x) - g x)) ^ 2) * (C0 (K i) - 2 * G (ee i))
  have e : EV (fun s => 2 * ((P g s - P (g ∘ rf i) s) * (P g (s ∘ rf i) - P (g ∘ rf i) (s ∘ rf i)))) = EV fun s => let u g := Y c g (fun x => sg (s x)) ^ 2; u (p g) + u (p (g ∘ rf i)) - u g - u (g ∘ rf i) := by
    simp only [y2]; simp only [y, Function.comp_def, rf_rf]; congr! 2; ring
  simp only [EV_mul, EV_add, EV_sub, mul_pow, ← mul_sum] at e r
  --> e : (2 * EV fun s => (P g s - P (g ∘ ⇑(rf i)) s) * …) = (((EV fun s => (Y c (p g) fun x => sg (s x)) ^ 2) + EV fun s => (Y c (p (g ∘ ⇑(rf i))) fun x => sg (s x)) ^ 2) - EV fun s => (Y c g fun x => sg (s x)) ^ 2) - EV fun s => (Y c (g ∘ ⇑(rf i)) fun x => sg (s x)) ^ 2
  --> r : 0 ≤ … + (c i ^ 2 * ∑ i_1 ∈ BB i, (g ((rf i) i_1) - g i_1) ^ 2) * (C0 (K i) - 2 * G (ee i))
  have m1 := m (p g) fun _ => hf _; have m2 := m (p (g ∘ rf i)) fun _ => hf _
  --> m1 : Q (p g) ≤ Q g ∧ (Q (p g) = Q g → -n (p g) ≤ -n g)
  --> m2 : Q (p (g ∘ ⇑(rf i))) ≤ Q g ∧ (Q (p (g ∘ ⇑(rf i))) = Q g → -n (p (g ∘ ⇑(rf i))) ≤ -n g)
  have q : Q g + Q (g ∘ rf i) ≤ Q (p g) + Q (p (g ∘ rf i)) := by have := z (c2 c); rw [c2] at this; simp only [Q]; linarith [this.1, this.2]
  rw [show Q (g ∘ rf i) = _ from qa ..] at q
  --> q : Q g + Q g ≤ Q (p g) + Q (p (g ∘ ⇑(rf i)))
  have a := m1.2 (by linarith [m1.1, m2.1]); have b := m2.2 (by linarith [m1.1, m2.1])
  --> a : -n (p g) ≤ -n g;  b : -n (p (g ∘ ⇑(rf i))) ≤ -n g
  have w := (z 1).1; simp only [Y, ← sq, n, Pi.one_apply] at w a b
  --> a : (-En 1 fun x y => (p g x - p g y) ^ 2) ≤ -En 1 fun x y => (g x - g y) ^ 2
  --> b : (-En 1 fun x y => (p (g ∘ ⇑(rf i)) x - p (g ∘ ⇑(rf i)) y) ^ 2) ≤ -En 1 fun x y => (g x - g y) ^ 2
  --> w : ((En 1 fun x y => (p g x - p g y) ^ 2) + En 1 fun x y => (p (g ∘ ⇑(rf i)) x - p (g ∘ ⇑(rf i)) y) ^ 2) + 2 * 1 * ∑ x ∈ BB i, (g ((rf i) x) - g x) ^ 2 = 2 * En 1 fun x y => (g x - g y) ^ 2
  have := single_le_sum (fun x _ => sq_nonneg (g (rf i x) - g x)) (@mem_B _ i 0 rfl)
  --> this : (g ((rf i) 0) - g 0) ^ 2 ≤ ∑ x ∈ BB i, (g ((rf i) x) - g x) ^ 2
  have : (g (rf i 0) - g 0) ^ 2 ≤ 0 := by linarith
  symm; /-> ⊢ f t = f (t + ee i) -/ simpa [g, af_tr, sub_eq_zero, show rf i 0 = -ee i by ext k; simp [rf_eq]; grind] using this
end I

end
end

section -- U.Dec

noncomputable section
open Finset Problem
namespace I
variable [Tor]
open Tor (K Kp)
lemma Hm_eq (s) : Hm s = ∑ e : T × Fin 3, K e.2 * (sg (s e.1) * sg (s (e.1 + ee e.2))) := by
  rw [Hm]; esp En_eq; /-> ⊢ ∑ i, K i * ∑ x, sg (s x) * sg (s (x + ee i)) = ∑ e, K e.2 * (sg (s e.1) * sg (s (e.1 + ee e.2))) -/ simp [Fintype.sum_prod_type_right, mul_sum]
lemma EV_fe : ∃ W, Fe W ∧ ∀ f, EV f = ev W f := by
  have c (e : T × Fin 3) := (Ch.sp e.1).mul (.sp (e.1 + ee e.2))
  --> c : ∀ (e : T × Fin 3), Ch fun s => sg (s e.1) * sg (s (e.1 + ee e.2))
  exact ⟨_, Fe.one.prod c (fun e => tanh_ok (Kp e.2).le) univ, fun f => by rw [← ev_exp c]; simp only [← Hm_eq]; /-> f : (T → Fin 2) → ℝ  ⊢ EV f = ev (fun s => Real.exp (Hm s)) f -/ rfl⟩
lemma G_01 (z) : 0 ≤ G z ∧ G z ≤ 1 := by
  obtain ⟨W, a, b⟩ := EV_fe; have c := (Ch.sp z).mul (.sp 0); rw [G, b]; /-> W : (T → Fin 2) → ℝ;  a : Fe W;  b : ∀ (f : (T → Fin 2) → ℝ), EV f = ev W f;  c : Ch fun s => sg (s z) * sg (s 0)  ⊢ (0 ≤ ev W fun s => sg (s z) * sg (s 0)) ∧ (ev W fun s => sg (s z) * sg (s 0)) ≤ 1 -/ exact ⟨a.1.ev0 c, a.1.ev1 c⟩
def lf (x : T) : Site := fun i => (x i).valMinAbs
def pj (x : Site) : T := fun i => x i
lemma pj_lf (x) : pj (lf x) = x := by ext; /-> x✝ : Fin 3  ⊢ pj (lf x) x✝ = x x✝ -/ simp [pj, lf]
lemma G_far {b n z} (hK : ∀ i, K i = b * coupling i) (hn : 2 * n + 9 < N) (hz : lf z ∉ Problem.box n) : G z ≤ magnetisation b n := by
  have lp {x} (h : x ∈ Problem.box (n+2)) : lf (pj x) = x := funext fun i => (ZMod.valMinAbs_spec _ _).2 ⟨rfl, by have := mem_bx.1 h i; simp; /-> x : Site;  h : x ∈ Problem.box (n + 2);  i : Fin 3;  this : -↑(n + 2) ≤ x i ∧ x i ≤ ↑(n + 2)  ⊢ -↑N < x i * 2 ∧ x i * 2 ≤ ↑N -/ omega⟩
  have up {n x} (h : x ∈ Problem.box n) : x ∈ Problem.box (n+1) := by rw [mem_bx] at *; /-> hz : ¬∀ (i : Fin 3), -↑n✝ ≤ lf z i ∧ lf z i ≤ ↑n✝;  h : ∀ (i : Fin 3), -↑n ≤ x i ∧ x i ≤ ↑n  ⊢ ∀ (i : Fin 3), -↑(n + 1) ≤ x i ∧ x i ≤ ↑(n + 1) -/ grind
  have pe (x i) : pj x + ee i = pj (x + Pi.single i 1) := by ext; /-> ⊢ (pj x + ee i) x✝ = pj (x + Pi.single i 1) x✝ -/ simp [pj, Pi.single_apply]
  let X (s : Cf n) (x : T) := if h : lf x ∈ Problem.box n then s ⟨_, h⟩ else 0
  have x1 (s x) : sg (X s x) = bs n (lf x) s := by simp only [X, bs]; /-> ⊢ sg (if h : lf x ∈ Problem.box n then s ⟨lf x, h⟩ else 0) = if h : lf x ∈ Problem.box n then sg (s ⟨lf x, h⟩) else 1 -/ split <;> simp
  have x2 (s) (x : Problem.box n) : X s (pj x) = s x := by simp [X, lp (up (up x.2))]
  have he (s) : ∑ e ∈ Problem.box (n+1) ×ˢ univ, K e.2 * (bond n e s - 1) = ∑ e : T × Fin 3, K e.2 * (sg (X s e.1) * sg (X s (e.1 + ee e.2)) - 1) := by
    refine sum_of_injOn (fun e => (pj e.1, e.2)) (fun e p f q h => ?_) (fun _ _ => by simp) (fun e _ h => ?_) fun e h => ?_
    --> e : Site × Fin 3;  p : e ∈ ↑(Problem.box (n + 1) ×ˢ univ);  f : Site × Fin 3
    --> q : f ∈ ↑(Problem.box (n + 1) ×ˢ univ);  h : (fun e => (pj e.1, e.2)) e = (fun e => (pj e.1, e.2)) f
    --> ⊢ e = f
    · simp at p q h; /-> p : e.1 ∈ Problem.box (n + 1);  q : f.1 ∈ Problem.box (n + 1);  h : pj e.1 = pj f.1 ∧ e.2 = f.2 -/ exact Prod.ext (by rw [← lp (up p), h.1, lp (up q)]) h.2
    --> e : T × Fin 3;  x✝ : e ∈ univ;  h : e ∉ (fun e => (pj e.1, e.2)) '' ↑(Problem.box (n + 1) ×ˢ univ)
    --> ⊢ K e.2 * (sg (X s e.1) * sg (X s (e.1 + ee e.2)) - 1) = 0
    · rw [x1, x1, bs, bs, dif_neg fun k => h ⟨(lf e.1, e.2), by simp [up k], by simp [pj_lf]⟩, dif_neg]; /-> ⊢ K e.2 * (1 * 1 - 1) = 0 -/ simp
      --> ⊢ lf (e.1 + ee e.2) ∉ Problem.box n
      refine fun k => h ⟨(lf (e.1 + ee e.2) - Pi.single e.2 1, e.2), ?_, Prod.ext (add_right_cancel (b := ee e.2) (by simp [pe, pj_lf])) rfl⟩
      --> k : lf (e.1 + ee e.2) ∈ Problem.box n
      --> ⊢ (lf (e.1 + ee e.2) - Pi.single e.2 1, e.2) ∈ ↑(Problem.box (n + 1) ×ˢ univ)
      clear * - k; simp [mem_bx] at k ⊢; /-> k : ∀ (i : Fin 3), -↑n ≤ lf (e.1 + ee e.2) i ∧ lf (e.1 + ee e.2) i ≤ ↑n  ⊢ ∀ (i : Fin 3), -1 ≤ lf (e.1 + ee e.2) i - Pi.single e.2 1 i + ↑n ∧ lf (e.1 + ee e.2) i ≤ ↑n + 1 + Pi.single e.2 1 i -/ grind
    --> e : Site × Fin 3;  h : e ∈ Problem.box (n + 1) ×ˢ univ
    --> ⊢ K e.2 * (bond n e s - 1) = K (pj e.1, e.2).2 * (sg (X s (pj e.1, e.2).1) * sg (X s ((pj e.1, e.2).1 + ee (pj e.1, e.2).2)) - 1)
    · simp at h; rw [x1, x1, pe, lp (up h), lp, bond]; clear * - h; simp [mem_bx] at h ⊢; /-> h : ∀ (i : Fin 3), -1 ≤ e.1 i + ↑n ∧ e.1 i ≤ ↑n + 1  ⊢ ∀ (i : Fin 3), -2 ≤ e.1 i + Pi.single e.2 1 i + ↑n ∧ e.1 i + Pi.single e.2 1 i ≤ ↑n + 2 -/ grind
  simp only [mul_sub, sum_sub_distrib, ← Hm_eq, eq_sub_iff_add_eq, sub_add] at he
  --> he : ∀ (s : Cf n), ∑ x ∈ Problem.box (n + 1) ×ˢ univ, K x.2 * bond n x s - (∑ x ∈ Problem.box (n + 1) ×ˢ univ, K x.2 * 1 - ∑ x, K x.2 * 1) = Hm (X s)
  let P (s : T → Fin 2) := ∏ x with lf x ∉ Problem.box n, (1 + 1 * sg (s x))
  have hP (s) : P (X s) = ∏ x with lf x ∉ Problem.box n, (1 + 1) := prod_congr rfl (by simp +contextual [x1, bs])
  have k (f : _ → ℝ) : ∑ s, P (X s) * f (X s) = ∑ s, P s * f s := by
    refine Fintype.sum_of_injective X (fun s r h => funext fun x => by rw [← x2 s, h, x2]) _ _ (fun s h => ?_) fun _ => rfl
    --> s : T → Fin 2;  h : s ∉ Set.range X  ⊢ P s * f s = 0
    contrapose! h
    --> h : P s * f s ≠ 0  ⊢ s ∈ Set.range X
    refine ⟨fun x => s (pj x), funext fun x => ?_⟩
    --> x : T  ⊢ X (fun x => s (pj ↑x)) x = s x
    have := prod_ne_zero_iff.1 (left_ne_zero_of_mul h) x
    --> this : x ∈ {x | lf x ∉ Problem.box n} → 1 + 1 * sg (s x) ≠ 0
    simp only [X, pj_lf]; revert this; generalize s x = a; /-> a : Fin 2  ⊢ (x ∈ {x | lf x ∉ Problem.box n} → 1 + 1 * sg a ≠ 0) → (if h : lf x ∈ Problem.box n then a else 0) = a -/ fin_cases a <;> simp
  obtain ⟨W, a, e⟩ := EV_fe
  --> W : (T → Fin 2) → ℝ;  a : Fe W;  e : ∀ (f : (T → Fin 2) → ℝ), EV f = ev W f
  have m := a.mono ((Ch.sp z).mul (.sp 0)) Ch.sp (t := 0) (u := 1) (by simp) {x | lf x ∉ Problem.box n}
  --> m : (ev (fun s => W s * ∏ e with lf e ∉ Problem.box n, (1 + 0 e * sg (s e))) fun s => sg (s z) * sg (s 0)) ≤ ev (fun s => W s * ∏ e with lf e ∉ Problem.box n, (1 + 1 e * sg (s e))) fun s => sg (s z) * sg (s 0)
  calc G z ≤ EV (fun s => P s * (sg (s z) * sg (s 0))) / EV fun s => P s * 1 := by
        simpa [G, e, ev, div_div_div_cancel_right₀ a.2.ne', P, mul_assoc] using m
    _ = _ := by
      simp only [EV, mul_left_comm _ (P _), ← k, hP, ← he, Real.exp_sub, x1, show ∀ s, bs n (lf z) s = 1 by simp [bs, hz], show lf 0 = 0 by ext; /-> x✝ : Fin 3  ⊢ lf 0 x✝ = 0 x✝ -/ simp [lf],
        mag_eq, ev, ← hK, ← mul_sum, one_mul, div_mul_eq_mul_div, ← sum_div, ← sum_mul]
      have := ZZ_pos; /-> this : 0 < ZZ  ⊢ (long) -/ field_simp
def mx (x : T) : ℕ := univ.sup fun i => (lf x i).natAbs
lemma mx_le {x n} : mx x ≤ n ↔ lf x ∈ Problem.box n := by simp [mx, mem_bx]; /-> ⊢ (∀ (b : Fin 3), (lf x b).natAbs ≤ n) ↔ ∀ (i : Fin 3), -↑n ≤ lf x i ∧ lf x i ≤ ↑n -/ exact forall_congr' (by omega)
def cnt (n : ℕ) : ℝ := ∑ x, if mx x ≤ n then 1 else 0
lemma cnt_le (n) : cnt n ≤ (2 * n + 1) ^ 3 := by
  rw [cnt, sum_boole]; norm_cast
  --> ⊢ #{x | mx x ≤ n} ≤ (2 * n + 1) ^ 3
  refine (card_le_card_of_injOn lf (t := Problem.box n) (fun x => by simp [mx_le]) (Function.LeftInverse.injective pj_lf).injOn).trans ?_
  --> ⊢ #(Problem.box n) ≤ (2 * n + 1) ^ 3
  simp [Problem.box]; gcongr; /-> ⊢ (↑n + 1 + ↑n).toNat ≤ 2 * n + 1 -/ omega
lemma shell (n : ℕ) : ∑ x, (if mx x < n then (1:ℝ) / (mx x : ℝ) ^ 2 else 0) ≤ (40:ℝ) * n := by
  suffices h : ∀ n : ℕ, ∑ x, (if mx x ≤ n then (1:ℝ) / (mx x : ℝ) ^ 2 else 0) - cnt n / (n+1)^2 ≤ 32 * n by
    --> h : ∀ (n : ℕ), (∑ x, if mx x ≤ n then 1 / ↑(mx x) ^ 2 else 0) - cnt n / (↑n + 1) ^ 2 ≤ 32 * ↑n
    rcases n with _ | n; /-> ⊢ (∑ x, if mx x < 0 then 1 / ↑(mx x) ^ 2 else 0) ≤ 40 * ↑0 -/ simp
    --> ⊢ (∑ x, if mx x < n + 1 then 1 / ↑(mx x) ^ 2 else 0) ≤ 40 * ↑(n + 1)
    have : cnt n / (n+1)^2 ≤ 8 * (n+1) := by rw [div_le_iff₀ (by positivity)]; /-> ⊢ cnt n ≤ 8 * (↑n + 1) * (↑n + 1) ^ 2 -/ nlinarith [cnt_le n, n.cast_nonneg (α := ℝ)]
    push_cast [Nat.lt_succ_iff]; /-> ⊢ (∑ x, if mx x ≤ n then 1 / ↑(mx x) ^ 2 else 0) ≤ 40 * (↑n + 1) -/ linarith [h n]
  intro n
  induction n with
  --> ⊢ (∑ x, if mx x ≤ 0 then 1 / ↑(mx x) ^ 2 else 0) - cnt 0 / (↑0 + 1) ^ 2 ≤ 32 * ↑0
  | zero => simp +contextual [cnt]
  | succ n ih =>
    --> ih : (∑ x, if mx x ≤ n then 1 / ↑(mx x) ^ 2 else 0) - cnt n / (↑n + 1) ^ 2 ≤ 32 * ↑n
    --> ⊢ (∑ x, if mx x ≤ n + 1 then 1 / ↑(mx x) ^ 2 else 0) - cnt (n + 1) / (↑(n + 1) + 1) ^ 2 ≤ 32 * ↑(n + 1)
    have a : ∑ x, (if mx x ≤ n+1 then (1:ℝ) / (mx x : ℝ) ^ 2 else 0) - cnt (n+1) / (n+1)^2 ≤ 32 * n := by
      refine le_trans ?_ ih; simp only [cnt, sum_div, ← sum_sub_distrib]; gcongr 1 with x
      --> x : T;  a✝ : x ∈ univ
      --> ⊢ (if mx x ≤ n + 1 then 1 / ↑(mx x) ^ 2 else 0) - (if mx x ≤ n + 1 then 1 else 0) / (↑n + 1) ^ 2 ≤ (if mx x ≤ n then 1 / ↑(mx x) ^ 2 else 0) - (if mx x ≤ n then 1 else 0) / (↑n + 1) ^ 2
      split_ifs <;> try omega
      --> h✝¹ : mx x ≤ n + 1;  h✝ : mx x ≤ n
      --> ⊢ 1 / ↑(mx x) ^ 2 - 1 / (↑n + 1) ^ 2 ≤ 1 / ↑(mx x) ^ 2 - 1 / (↑n + 1) ^ 2
      all_goals simp
      --> h✝ : ¬mx x ≤ n  ⊢ (↑(mx x) ^ 2)⁻¹ ≤ ((↑n + 1) ^ 2)⁻¹
      simp [show mx x = n + 1 by omega]
    have c := cnt_le (n+1); have := n.cast_nonneg (α := ℝ); push_cast at c ⊢
    --> this : 0 ≤ ↑n;  c : cnt (n + 1) ≤ (2 * (↑n + 1) + 1) ^ 3
    --> ⊢ (∑ x, if mx x ≤ n + 1 then 1 / ↑(mx x) ^ 2 else 0) - cnt (n + 1) / (↑n + 1 + 1) ^ 2 ≤ 32 * (↑n + 1)
    have : cnt (n+1) / (n+1)^2 - cnt (n+1) / (n+1+1)^2 ≤ 32 := by
      field_simp; /-> ⊢ cnt (n + 1) * ((↑n + 1 + 1) ^ 2 - (↑n + 1) ^ 2) ≤ (↑n + 1) ^ 2 * (↑n + 1 + 1) ^ 2 * 32 -/ nlinarith [mul_le_mul_of_nonneg_left c this, pow_nonneg this 3, pow_nonneg this 4]
    linarith
def ch : AddChar (ZMod N) ℂ := ZMod.stdAddChar
lemma ch_sum (x) : ∑ k, ch (k * x) = if x = 0 then (N:ℂ) else 0 := by simpa [ch] using AddChar.sum_mulShift x (ZMod.isPrimitive_stdAddChar N)
lemma ch_neg (x) : ch (-x) = starRingEnd ℂ (ch x) := AddChar.map_neg_eq_conj ..
def yy (k) := (1 + (ch k).re) / 2
lemma yy_01 (k) : 0 ≤ yy k ∧ yy k ≤ 1 := by
  have := abs_le.1 ((Complex.abs_re_le_norm _).trans (ch.norm_apply k).le); unfold yy; /-> this : -1 ≤ (ch k).re ∧ (ch k).re ≤ 1  ⊢ 0 ≤ (1 + (ch k).re) / 2 ∧ (1 + (ch k).re) / 2 ≤ 1 -/ grind
lemma yy_le (k : ZMod N) : (k.valMinAbs.natAbs / N : ℝ) ^ 2 * 4 ≤ 1 - yy k := by
  have p := Real.pi_pos; have q : (0:ℝ) < N := by simp [NeZero.pos]
  --> p : 0 < Real.pi
  have a : (k.valMinAbs.natAbs : ℝ) * 2 ≤ N := by have := k.natAbs_valMinAbs_le; norm_cast; /-> this : k.valMinAbs.natAbs ≤ N / 2  ⊢ k.valMinAbs.natAbs * 2 ≤ N -/ omega
  simp only [Nat.cast_natAbs, Int.cast_abs, div_pow, sq_abs] at a ⊢
  --> a : |↑k.valMinAbs| * 2 ≤ ↑N  ⊢ ↑k.valMinAbs ^ 2 / ↑N ^ 2 * 4 ≤ 1 - yy k
  have := Real.cos_le_one_sub_mul_cos_sq (x := 2 * Real.pi / N * k.valMinAbs) (by rw [abs_mul, abs_of_pos (by positivity)]; field_simp; /-> ⊢ 2 * |↑k.valMinAbs| ≤ ↑N -/ linarith)
  --> this : Real.cos (2 * Real.pi / ↑N * ↑k.valMinAbs) ≤ 1 - 2 / Real.pi ^ 2 * (2 * Real.pi / ↑N * ↑k.valMinAbs) ^ 2
  rw [← Complex.exp_ofReal_mul_I_re, show Complex.exp _ = ch (k.valMinAbs) by rw [ch, ZMod.stdAddChar_coe]; push_cast; ring_nf, k.coe_valMinAbs] at this
  --> this : (ch k).re ≤ 1 - 2 / Real.pi ^ 2 * (2 * Real.pi / ↑N * ↑k.valMinAbs) ^ 2
  unfold yy; field_simp at this ⊢; /-> this : (ch k).re * ↑N ^ 2 ≤ ↑N ^ 2 - 2 ^ 3 * ↑k.valMinAbs ^ 2  ⊢ 2 * ↑k.valMinAbs ^ 2 * 4 ≤ ↑N ^ 2 * (2 - (1 + (ch k).re)) -/ linarith
def cx (k x : T) : ℂ := ∏ i, ch (k i * x i)
lemma cx_add (k x y) : cx k (x + y) = cx k x * cx k y := by simp [cx, mul_add, ch.map_add_eq_mul, prod_mul_distrib]
lemma cx_sub (k x y) : (cx k (x - y)).re = (cx k x).re * (cx k y).re + (cx k x).im * (cx k y).im := by
  rw [sub_eq_add_neg, cx_add, show cx k (-y) = starRingEnd ℂ (cx k y) by simp [cx, ch_neg]]; /-> ⊢ (cx k x * (starRingEnd ℂ) (cx k y)).re = (cx k x).re * (cx k y).re + (cx k x).im * (cx k y).im -/ simp
def Gh (k) := ∑ z, G z * (cx k z).re
lemma G_inv (x) : N ^ 3 * G x = ∑ k, Gh k * (cx k x).re := by
  have a (x) : ∑ k, (cx k x).re = if x = 0 then (N:ℝ) ^ 3 else 0 := by
    simp only [← Complex.re_sum, cx, ← Fintype.prod_sum fun i k => ch (k * x i), ch_sum, Fintype.prod_ite_zero, funext_iff, Pi.zero_apply]; /-> ⊢ (if ∀ (i : Fin 3), x i = 0 then ∏ i, ↑N else 0).re = if ∀ (i : Fin 3), x i = 0 then ↑N ^ 3 else 0 -/ split <;> simp [pow_succ]
  have b (k z) : (cx k z).re * (cx k x).re = ((cx k (z - x)).re + (cx k (z + x)).re) / 2 := by simp [cx_sub, cx_add]
  simp only [Gh, sum_mul, mul_assoc, b]; rw [sum_comm]
  --> ⊢ ↑N ^ 3 * G x = ∑ y, ∑ x_1, G y * (((cx x_1 (y - x)).re + (cx x_1 (y + x)).re) / 2)
  simp [← mul_sum, ← sum_div, sum_add_distrib, a, mul_div, mul_add, sub_eq_zero, add_eq_zero_iff_eq_neg, @G_eq _ (-x) x (by simp)]; /-> ⊢ ↑N ^ 3 * G x = G x * ↑N ^ 3 -/ ring
def EE (c : Fin 3 → ℝ) (k : T) := ∑ i, 4 * c i * (1 - yy (k i))
lemma ir (c k) : EE c k ^ 2 * Gh k ≤ EE (c2 c) k := by
  have y (u c g) : Y c (fun x => (u * cx k x).re) g = EE c k * ∑ x, (u * cx k x).re * g x := by
    rw [Y]; esp En_eq; rw [EE, sum_mul]; congr! 1 with i
    --> i : Fin 3;  a✝ : i ∈ univ
    --> ⊢ c i * ∑ x, ((u * cx k x).re - (u * cx k (x + ee i)).re) * (g x - g (x + ee i)) = 4 * c i * (1 - yy (k i)) * ∑ x, (u * cx k x).re * g x
    have e : cx k (ee i) = ch (k i) := by rw [cx, Fintype.prod_eq_single i] <;> simp +contextual
    have n : ch (k i) * ch (-k i) = 1 := by simp [← ch.map_add_eq_mul]
    have := Equiv.sum_comp (Equiv.addRight (ee i)) fun x => c i * ((u * cx k x).re - (u * (cx k x * ch (-k i))).re) * g x
    --> this : ∑ i_1, c i * ((u * cx k ((Equiv.addRight (ee i)) i_1)).re - (u * (cx k ((Equiv.addRight (ee i)) i_1) * ch (-k i))).re) * g ((Equiv.addRight (ee i)) i_1) = ∑ i_1, c i * ((u * cx k i_1).re - (u * (cx k i_1 * ch (-k i))).re) * g i_1
    rw [← sub_eq_zero] at this ⊢; rw [← this]
    --> this : ∑ i_1, c i * ((u * cx k ((Equiv.addRight (ee i)) i_1)).re - (u * (cx k ((Equiv.addRight (ee i)) i_1) * ch (-k i))).re) * g ((Equiv.addRight (ee i)) i_1) - ∑ i_1, c i * ((u * cx k i_1).re - (u * (cx k i_1 * ch (-k i))).re) * g i_1 = 0
    --> ⊢ … - … = ∑ i_1, c i * ((u * cx k ((Equiv.addRight (ee i)) i_1)).re - (u * (cx k ((Equiv.addRight (ee i)) i_1) * ch (-k i))).re) * g ((Equiv.addRight (ee i)) i_1) - ∑ i_1, c i * ((u * cx k i_1).re - (u * (cx k i_1 * ch (-k i))).re) * g i_1
    simp only [mul_sum, ← sum_sub_distrib, Equiv.coe_addRight, cx_add, e, mul_assoc, n]; congr! 1; simp [yy, ch_neg]; /-> a✝ : x✝ ∈ univ  ⊢ (long) -/ ring
  have := add_le_add (gd c fun x => (1 * cx k x).re) (gd c fun x => (-Complex.I * cx k x).re)
  --> this : ((EV fun s => (Y c (fun x => (1 * cx k x).re) fun x => sg (s x)) ^ 2) + EV fun s => (Y c (fun x => (-Complex.I * cx k x).re) fun x => sg (s x)) ^ 2) ≤ (Y (c2 c) (fun x => (1 * cx k x).re) fun x => (1 * cx k x).re) + Y (c2 c) (fun x => (-Complex.I * cx k x).re) fun x => (-Complex.I * cx k x).re
  simp only [y, mul_pow, EV_mul, ← mul_add, sq (∑ _, _), sum_mul_sum, mul_mul_mul_comm _ (sg _), EV_sum, EV_G, ← sum_add_distrib, ← add_mul] at this
  --> this : EE c k ^ 2 * ∑ x, ∑ x_1, ((1 * cx k x).re * (1 * cx k x_1).re + (-Complex.I * cx k x).re * (-Complex.I * cx k x_1).re) * G (x - x_1) ≤ EE (c2 c) k * ∑ x, ((1 * cx k x).re * (1 * cx k x).re + (-Complex.I * cx k x).re * (-Complex.I * cx k x).re)
  have e (x) : ∑ y, (cx k (x - y)).re * G (x - y) = Gh k := Fintype.sum_equiv (.subLeft x) _ _ fun _ => mul_comm _ _
  simp [← cx_sub, e, show cx k 0 = 1 by simp [cx]] at this
  --> this : EE c k ^ 2 * (↑N ^ 3 * Gh k) ≤ EE (c2 c) k * ↑N ^ 3
  exact le_of_mul_le_mul_right (a := (N:ℝ)^3) (by linarith) (by simp [NeZero.pos])
end I

end
end

section -- U.IR


noncomputable section
open Finset Problem Numerics
namespace I
lemma kern (F : Facts) {j i} (hj : j < 98) (hi : i < 3) {y : ℝ} (h : 0 ≤ y ∧ y ≤ 1) : Real.exp (-uu j i + uu j i * y) ≤ ∑ m ∈ range (ln j i), cf j i m * y ^ dg j i m := by
  obtain ⟨a, -, -, -, b⟩ := F.1 i hi
  --> a : 0.1 ≤ cc i
  --> b : ∀ j < 98, nn j i < 10 ^ 18 ∧ if j < 34 then 2 * uu j i ≤ ↑(nn j i) else ↑(nn j i) + 60 ≤ uu j i
  obtain ⟨y0, y1⟩ := h
  --> y0 : 0 ≤ y;  y1 : y ≤ 1
  have u : 0 < uu j i := by unfold uu sj; /-> ⊢ 0 < 4 * Real.exp (↑j / 2 - 8) * cc i -/ positivity
  replace b := (b j hj).2
  --> b : if j < 34 then 2 * uu j i ≤ ↑(nn j i) else ↑(nn j i) + 60 ≤ uu j i
  unfold ln cf dg; generalize uu j i = U, nn j i = n at *
  --> U : ℝ;  n : ℕ;  u : 0 < U;  b : if j < 34 then 2 * U ≤ ↑n else ↑n + 60 ≤ U
  --> ⊢ Real.exp (-U + U * y) ≤ ∑ m ∈ range (if j < 34 then n + 1 else 2), (if j < 34 then Real.exp (-U) * if m = 0 then U ^ n / ↑n.factorial * 2 else U ^ (m - 1) / ↑(m - 1).factorial else if m = 0 then Real.exp (-60) else 1) * y ^ if j < 34 then m - 1 else m * n
  by_cases c : j < 34 <;> simp [c, sum_range_succ'] at b ⊢
  --> c : j < 34;  b : 2 * U ≤ ↑n
  --> ⊢ Real.exp (-U + U * y) ≤ ∑ x ∈ range n, Real.exp (-U) * (U ^ x / ↑x.factorial) * y ^ x + Real.exp (-U) * (U ^ n / ↑n.factorial * 2)
  · have l : ‖U * y‖ ≤ U := by rw [Real.norm_of_nonneg] <;> nlinarith
    have := Complex.exp_bound' (x := (U * y : ℝ)) (n := n) (by rw [Complex.norm_real]; push_cast; field_simp; /-> ⊢ ‖U * y‖ * 2 ≤ ↑n + 1 -/ linarith)
    --> this : ‖Complex.exp ↑(U * y) - ∑ m ∈ range n, ↑(U * y) ^ m / ↑m.factorial‖ ≤ ‖↑(U * y)‖ ^ n / ↑n.factorial * 2
    norm_cast at this; grw [l] at this
    --> this : ‖Real.exp (U * y) - ∑ i ∈ range n, (U * y) ^ i / ↑i.factorial‖ ≤ U ^ n / ↑n.factorial * 2
    grw [Real.exp_add, sub_le_iff_le_add'.1 (le_of_abs_le this), mul_add, mul_sum]
    --> ⊢ ∑ i ∈ range n, Real.exp (-U) * ((U * y) ^ i / ↑i.factorial) + … ≤ ∑ x ∈ range n, Real.exp (-U) * (U ^ x / ↑x.factorial) * y ^ x + Real.exp (-U) * (U ^ n / ↑n.factorial * 2)
    apply le_of_eq; congr! 2; /-> a✝ : x✝ ∈ range n  ⊢ Real.exp (-U) * ((U * y) ^ x✝ / ↑x✝.factorial) = Real.exp (-U) * (U ^ x✝ / ↑x✝.factorial) * y ^ x✝ -/ ring
  --> c : ¬j < 34;  b : ↑n + 60 ≤ U  ⊢ Real.exp (-U + U * y) ≤ y ^ n + Real.exp (-60)
  · rcases le_or_gt (-U + U * y) (-60) with d | d
    --> d : -U + U * y ≤ -60
    · grw [d]; /-> ⊢ Real.exp (-60) ≤ y ^ n + Real.exp (-60) -/ simp [y0]
    --> d : -60 < -U + U * y
    have := n.cast_nonneg (α := ℝ)
    --> this : 0 ≤ ↑n
    have p : 0 < y := by nlinarith
    refine le_add_of_le_of_nonneg ?_ (by positivity)
    --> ⊢ Real.exp (-U + U * y) ≤ y ^ n
    grw [← Real.le_log_iff_exp_le (by positivity), Real.log_pow, ← Real.one_sub_inv_le_log_of_pos p]
    --> ⊢ -U + U * y ≤ ↑n * (1 - y⁻¹)
    field_simp; /-> ⊢ U * y * (-1 + y) ≤ ↑n * (y - 1) -/ nlinarith
variable [Tor]
open Tor (K Kp)
lemma mom {m x : ℕ} (h : m + x < N) {z : ZMod N} (e : x = z ∨ x = -z) : ∑ k, (yy k : ℂ) ^ m * ch (k * z) = N * mu m x := by
  wlog w : z = -x
  --> this : ∀ [inst : Tor] {m x : ℕ}, m + x < N → ∀ {z : ZMod N}, ↑x = z ∨ ↑x = -z → z = -↑x → ∑ k, ↑(yy k) ^ m * ch (k * z) = ↑N * ↑(mu m x)
  --> w : ¬z = -↑x
  · rw [← this h (.inr (neg_neg _).symm) rfl]; /-> ⊢ ∑ k, ↑(yy k) ^ m * ch (k * z) = ∑ k, ↑(yy k) ^ m * ch (k * -↑x) -/ exact Fintype.sum_equiv (.neg _) _ _ (by simp [yy, ch_neg, show z = x by grind])
  --> w : z = -↑x
  have a (k) : (yy k : ℂ) ^ m * ch (k * z) = ∑ l ∈ range (2*m+1), (2*m).choose l / 4 ^ m * ch (k * ((l - (m + x) : ℤ) : ZMod N)) := by
    have n : ch k * ch (-k) = 1 := by simp [← ch.map_add_eq_mul]
    rw [show (yy k : ℂ) = (ch k + 1)^2 * (ch (-k) / 4) by push_cast [yy, Complex.re_eq_add_conj, ← ch_neg]; grind, mul_pow, ← pow_mul, add_pow, sum_mul, sum_mul]
    --> ⊢ ∑ i ∈ range (2 * m + 1), ch k ^ i * 1 ^ (2 * m - i) * ↑((2 * m).choose i) * (ch (-k) / 4) ^ m * ch (k * z) = …
    congr! 1 with l
    --> l : ℕ;  a✝ : l ∈ range (2 * m + 1)
    --> ⊢ ch k ^ l * 1 ^ (2 * m - l) * ↑((2 * m).choose l) * (ch (-k) / 4) ^ m * ch (k * z) = …
    rw [show k * ((_ : ℤ) : ZMod N) = l • k + m • -k + k * z by simp [w]; ring]; simp only [ch.map_add_eq_mul, ch.map_nsmul_eq_pow, div_pow]; /-> ⊢ … * (ch (-k) ^ m / 4 ^ m) * ch (k * z) = ↑((2 * m).choose l) / 4 ^ m * (ch k ^ l * ch (-k) ^ m * ch (k * z)) -/ ring
  simp only [a]; rw [sum_comm]; simp only [← mul_sum, ch_sum]
  --> ⊢ (∑ x_1 ∈ range (2 * m + 1), ↑((2 * m).choose x_1) / 4 ^ m * if ↑(↑x_1 - (↑m + ↑x)) = 0 then ↑N else 0) = ↑N * ↑(mu m x)
  rw [sum_congr rfl (g := fun l => if l = m + x then ((2*m).choose l / 4 ^ m * N : ℂ) else 0), sum_ite_eq', mu]
  --> ⊢ (if m + x ∈ range (2 * m + 1) then ↑((2 * m).choose (m + x)) / 4 ^ m * ↑N else 0) = ↑N * ↑(if m < x then 0 else ↑(2 * m).factorial / (↑(m + x).factorial * ↑(2 * m - (m + x)).factorial) / 4 ^ m)
  · simp only [mem_range]; split_ifs <;> try omega
    --> h✝¹ : m + x < 2 * m + 1;  h✝ : ¬m < x  ⊢ … = ↑N * ↑(… / 4 ^ m)
    · rw [Nat.cast_choose _ (by omega)]; push_cast; /-> ⊢ … / 4 ^ m * ↑N = ↑N * (↑(2 * m).factorial / (↑(m + x).factorial * ↑(2 * m - (m + x)).factorial) / 4 ^ m) -/ ring
    --> h✝¹ : ¬m + x < 2 * m + 1;  h✝ : m < x  ⊢ 0 = ↑N * ↑0
    · simp
  --> ⊢ ∀ x_1 ∈ range (2 * m + 1), (↑((2 * m).choose x_1) / 4 ^ m * …) = if x_1 = m + x then ↑((2 * m).choose x_1) / 4 ^ m * ↑N else 0
  intro l hl
  --> l : ℕ;  hl : l ∈ range (2 * m + 1)
  --> ⊢ (↑((2 * m).choose l) / 4 ^ m * if ↑(↑l - (↑m + ↑x)) = 0 then ↑N else 0) = if l = m + x then ↑((2 * m).choose l) / 4 ^ m * ↑N else 0
  rw [mul_ite, mul_zero]; refine if_congr ⟨fun d => ?_, by simp +contextual⟩ rfl rfl
  --> d : ↑(↑l - (↑m + ↑x)) = 0  ⊢ l = m + x
  have := Int.eq_zero_of_abs_lt_dvd ((ZMod.intCast_zmod_eq_zero_iff_dvd _ _).1 d) (by simp [abs_lt] at hl ⊢; omega); /-> this : ↑l - (↑m + ↑x) = 0 -/ omega
structure Hy : Prop where
  F : Facts
  k : ∀ i, K i = Kc i
  n : 10 ^ 19 < N
  z : Gh 0 ≤ 1e-7 * N ^ 3
def CC (i : Fin 3) := Cc i - 2 * G (ee i)
def Rh (k : T) := ∑ i : Fin 3, CC i * ∑ j ∈ range 98, 4 * cc i ^ 2 * aj j * ∏ l : Fin 3, (1 - (if l.1 = i then 1 else 0 : ℕ) * yy (k l)) * ∑ m ∈ range (ln j l), cf j l m * yy (k l) ^ dg j l m
def Rl (z : T) (d : ℕ) := ∀ i : Fin 3, co d i = z i ∨ co d i = -z i
variable (H : Hy)
include H
lemma Rh_mom {z d} (h : Rl z d) : ∑ k, Rh k * (cx k z).re = N ^ 3 * ∑ i, CC i * gi i d := by
  simp only [Rh, gi, sum_mul, mul_sum _ _ (CC _), mul_sum _ _ ((N:ℝ)^3)]
  --> ⊢ ∑ x, ∑ x_1, ∑ i ∈ range 98, CC x_1 * (4 * cc ↑x_1 ^ 2 * aj i * ∏ l, (1 - ↑(if ↑l = ↑x_1 then 1 else 0) * yy (x l)) * ∑ m ∈ range (ln i ↑l), cf i (↑l) m * yy (x l) ^ dg i (↑l) m) * (cx x z).re = ∑ x, ∑ i ∈ range 98, ↑N ^ 3 * (CC x * (4 * cc ↑x ^ 2 * aj i * ∏ k ∈ range 3, bb i k (if k = ↑x then 1 else 0) (co d k)))
  rw [← sum_comm_cycle]; congr! 2 with i _ j hj
  --> i : Fin 3;  a✝ : i ∈ univ;  j : ℕ;  hj : j ∈ range 98
  --> ⊢ ∑ z_1, CC i * (4 * cc ↑i ^ 2 * aj j * ∏ l, (1 - ↑(if ↑l = ↑i then 1 else 0) * yy (z_1 l)) * ∑ m ∈ range (ln j ↑l), cf j (↑l) m * yy (z_1 l) ^ dg j (↑l) m) * (cx z_1 z).re = ↑N ^ 3 * (CC i * (4 * cc ↑i ^ 2 * aj j * ∏ k ∈ range 3, bb j k (if k = ↑i then 1 else 0) (co d k)))
  simp only [mul_assoc _ _ (cx _ z).re, ← mul_sum, mul_left_comm ((N:ℝ)^3)]; congr 2
  --> ⊢ ∑ i_1, (∏ l, (1 - ↑(if ↑l = ↑i then 1 else 0) * yy (i_1 l)) * ∑ m ∈ range (ln j ↑l), cf j (↑l) m * yy (i_1 l) ^ dg j (↑l) m) * (cx i_1 z).re = ↑N ^ 3 * …
  simp only [← Complex.re_ofReal_mul, ← Complex.re_sum]
  --> ⊢ (∑ i_1, ↑… * cx i_1 z).re = …
  refine (congrArg _ ?_).trans (Complex.ofReal_re _)
  --> ⊢ ∑ i_1, … = ↑(↑N ^ 3 * …)
  simp only [prod_range, ← Fin.prod_const 3, Complex.ofReal_prod, cx, ← prod_mul_distrib]
  --> ⊢ ∑ i_1, ∏ x, ↑((1 - ↑(if ↑x = ↑i then 1 else 0) * yy (i_1 x)) * ∑ m ∈ range (ln j ↑x), cf j (↑x) m * yy (i_1 x) ^ dg j (↑x) m) * ch (i_1 x * z x) = ∏ i_1, ↑(↑N * bb j (↑i_1) (if ↑i_1 = ↑i then 1 else 0) (co d ↑i_1))
  refine ((prod_congr rfl fun l _ => ?_).trans (Fintype.prod_sum fun (l : Fin 3) k => ((1 - (if l.1 = i then 1 else 0 : ℕ) * yy k) * ∑ m ∈ range (ln j l), cf j l m * yy k ^ dg j l m : ℝ) * ch (k * z l))).symm
  --> l : Fin 3;  x✝ : l ∈ univ
  --> ⊢ ↑(↑N * bb j (↑l) (if ↑l = ↑i then 1 else 0) (co d ↑l)) = ∑ j_1, ↑((1 - ↑(if ↑l = ↑i then 1 else 0) * yy j_1) * ∑ m ∈ range (ln j ↑l), cf j (↑l) m * yy j_1 ^ dg j (↑l) m) * ch (j_1 * z l)
  generalize ite (l.1 = i) (1:ℕ) 0 = p
  --> p : ℕ  ⊢ ↑(↑N * bb j (↑l) p (co d ↑l)) = ∑ j_1, ↑((1 - ↑p * yy j_1) * …) * ch (j_1 * z l)
  push_cast [bb, mul_sum, sum_mul]; rw [sum_comm]; congr! 1 with m hm
  --> m : ℕ;  hm : m ∈ range (ln j ↑l)
  --> ⊢ ↑N * (↑(cf j (↑l) m) * (↑(mu (dg j (↑l) m) (co d ↑l)) - ↑p * ↑(mu (dg j (↑l) m + 1) (co d ↑l)))) = ∑ x, (1 - ↑p * ↑(yy x)) * (↑(cf j (↑l) m) * ↑(yy x) ^ dg j (↑l) m) * ch (x * z l)
  have : dg j l m + 1 + co d l < N := by
    have := (H.F.1 l l.2).2.2.2.2 j (mem_range.1 hj); have := H.n
    --> this✝ : nn j ↑l < 10 ^ 18 ∧ if j < 34 then 2 * uu j ↑l ≤ ↑(nn j ↑l) else ↑(nn j ↑l) + 60 ≤ uu j ↑l
    --> this : 10 ^ 19 < N
    rw [mem_range, ln] at hm; rw [dg, co]; split_ifs at hm ⊢; omega; /-> h✝ : ¬j < 34;  hm : m < 2  ⊢ m * nn j ↑l + 1 + d / 16 ^ ↑l % 16 < N -/ interval_cases m <;> omega
  rw [mul_left_comm, mul_sub (N:ℂ), mul_left_comm (N:ℂ), ← mom this (h l), ← mom (by omega) (h l)]
  --> ⊢ ↑(cf j (↑l) m) * (∑ k, ↑(yy k) ^ dg j (↑l) m * ch (k * z l) - ↑p * ∑ k, ↑(yy k) ^ (dg j (↑l) m + 1) * ch (k * z l)) = …
  simp only [mul_sum, ← sum_sub_distrib]; congr! 1; /-> x✝ : ZMod N;  a✝ : x✝ ∈ univ  ⊢ ↑(cf j (↑l) m) * (↑(yy x✝) ^ dg j (↑l) m * ch (x✝ * z l) - ↑p * (↑(yy x✝) ^ (dg j (↑l) m + 1) * ch (x✝ * z l))) = (1 - ↑p * ↑(yy x✝)) * (↑(cf j (↑l) m) * ↑(yy x✝) ^ dg j (↑l) m) * ch (x✝ * z l) -/ ring
lemma Gh_le (k) : Gh k ≤ Rh k + ((if k = 0 then 1e-7 * (N:ℝ) ^ 3 else 0) + 2 * N ^ 2 * if mx k < N / 10^8 + 1 then (1:ℝ) / (mx k : ℝ) ^ 2 else 0) := by
  have f (i : Fin 3) := H.F.1 i i.2
  --> f : ∀ (i : Fin 3), 0.1 ≤ cc ↑i ∧ cc ↑i ≤ 0.4 ∧ cc ↑i * Cc ↑i ≤ 2 ∧ 2 ≤ Cc ↑i ∧ ∀ j < 98, nn j ↑i < 10 ^ 18 ∧ if j < 34 then 2 * uu j ↑i ≤ ↑(nn j ↑i) else ↑(nn j ↑i) + 60 ≤ uu j ↑i
  have c0 (i : Fin 3) : 0 ≤ 4 * cc i * (1 - yy (k i)) := by nlinarith [(f i).1, yy_01 (k i)]
  have I := ir (cc ·) k
  --> I : EE (fun x => cc ↑x) k ^ 2 * Gh k ≤ EE (c2 fun x => cc ↑x) k
  set E := EE (cc ·) k; set D := EE (c2 _) k
  have hD : D = ∑ i : Fin 3, 4 * cc i * (1 - yy (k i)) * (cc i * CC i) := sum_congr rfl fun i _ => by rw [c2, H.k, CC, Cc, C0]; /-> i : Fin 3;  x✝ : i ∈ univ  ⊢ 4 * (cc ↑i ^ 2 * (4 / (1 - Real.exp (-Kc ↑i) ^ 4) - 2 - 2 * G (ee i))) * (1 - yy (k i)) = 4 * cc ↑i * (1 - yy (k i)) * (cc ↑i * (4 / (1 - Real.exp (-Kc ↑i) ^ 4) - 2 - 2 * G (ee i))) -/ ring
  have c1 (i : Fin 3) : 0 ≤ CC i := by rw [CC]; /-> ⊢ 0 ≤ Cc ↑i - 2 * G (ee i) -/ linarith [G_01 (ee i), (f i).2.2.2.1]
  have D0 : 0 ≤ D := hD ▸ sum_nonneg fun i _ => mul_nonneg (c0 i) (by nlinarith [c1 i, (f i).1])
  have D1 : D ≤ E * 2 := by rw [hD]; refine (sum_le_sum fun i _ => mul_le_mul_of_nonneg_left ?_ (c0 i)).trans (sum_mul ..).ge; rw [CC]; /-> i : Fin 3;  x✝ : i ∈ univ  ⊢ cc ↑i * (Cc ↑i - 2 * G (ee i)) ≤ 2 -/ nlinarith [G_01 (ee i), (f i).2.2.1, (f i).1]
  have R : D * rho E ≤ Rh k := by
    rw [hD, rho, sum_mul_sum, Rh]; gcongr with i; rw [mul_sum]; gcongr 1 with j hj
    --> i : Fin 3;  a✝ : i ∈ univ;  j : ℕ;  hj : j ∈ range 98
    --> ⊢ 4 * cc ↑i * (1 - yy (k i)) * (cc ↑i * CC i) * (aj j * Real.exp (-sj j * E)) ≤ CC i * (4 * cc ↑i ^ 2 * aj j * ∏ l, (1 - ↑(if ↑l = ↑i then 1 else 0) * yy (k l)) * ∑ m ∈ range (ln j ↑l), cf j (↑l) m * yy (k l) ^ dg j (↑l) m)
    rw [prod_mul_distrib, Fintype.prod_eq_single i (by simp +contextual [Fin.val_inj])]; simp only [if_true, Nat.cast_one, one_mul]
    --> ⊢ … ≤ CC i * (4 * cc ↑i ^ 2 * aj j * ((1 - yy (k i)) * ∏ x, ∑ m ∈ range (ln j ↑x), cf j (↑x) m * yy (k x) ^ dg j (↑x) m))
    have := c1 i; have := sub_nonneg.2 (yy_01 (k i)).2; have : 0 ≤ aj j := by unfold aj; /-> this✝ : 0 ≤ CC i;  this : 0 ≤ 1 - yy (k i)  ⊢ 0 ≤ 0.50003 * sj j ^ 2 -/ positivity
    grw [← prod_le_prod (fun _ _ => Real.exp_nonneg _) fun (l : Fin 3) _ => kern H.F (mem_range.1 hj) l.2 (yy_01 (k l)), ← Real.exp_sum]
    --> ⊢ … ≤ CC i * (4 * cc ↑i ^ 2 * aj j * ((1 - yy (k i)) * Real.exp (∑ x, (-uu j ↑x + uu j ↑x * yy (k x)))))
    simp only [E, EE, uu, Fin.sum_univ_three]; apply le_of_eq; /-> ⊢ … * (aj j * Real.exp (-sj j * (4 * cc ↑0 * (1 - yy (k 0)) + 4 * cc ↑1 * (1 - yy (k 1)) + 4 * cc ↑2 * (1 - yy (k 2))))) = CC i * (4 * cc ↑i ^ 2 * aj j * ((1 - yy (k i)) * Real.exp (-(4 * sj j * cc ↑0) + 4 * sj j * cc ↑0 * yy (k 0) + (-(4 * sj j * cc ↑1) + 4 * sj j * cc ↑1 * yy (k 1)) + (-(4 * sj j * cc ↑2) + 4 * sj j * cc ↑2 * yy (k 2))))) -/ ring_nf
  have r0 : 0 ≤ rho E := by unfold rho aj; /-> ⊢ 0 ≤ ∑ j ∈ range 98, 0.50003 * sj j ^ 2 * Real.exp (-sj j * E) -/ positivity
  have R0 := (mul_nonneg D0 r0).trans R
  --> R0 : 0 ≤ Rh k
  have q : (0:ℝ) < N := by simp [NeZero.pos]
  by_cases z : k = 0
  --> z : k = 0
  · grw [← R0, if_pos z, z, H.z, zero_add]; /-> ⊢ 1e-7 * ↑N ^ 3 ≤ 1e-7 * ↑N ^ 3 + 2 * ↑N ^ 2 * if mx 0 < N / 10 ^ 8 + 1 then 1 / ↑(mx 0) ^ 2 else 0 -/ exact le_add_of_nonneg_right (by positivity)
  --> z : ¬k = 0
  have E0 : (mx k / N : ℝ) ^ 2 ≤ E := by
    obtain ⟨i, a, b⟩ := exists_mem_eq_sup univ univ_nonempty fun i => (lf k i).natAbs
    --> i : Fin 3;  a : i ∈ univ;  b : (univ.sup fun i => (lf k i).natAbs) = (lf k i).natAbs
    refine le_trans ?_ (single_le_sum (fun i _ => c0 i) a)
    --> ⊢ (↑(mx k) / ↑N) ^ 2 ≤ 4 * cc ↑i * (1 - yy (k i))
    rw [mx, b, lf]; /-> ⊢ (↑(k i).valMinAbs.natAbs / ↑N) ^ 2 ≤ 4 * cc ↑i * (1 - yy (k i)) -/ nlinarith [yy_le (k i), (f i).1, yy_01 (k i)]
  have m0 : 0 < mx k := by simpa [mx, lf, funext_iff] using z
  have E1 : 0 < E := lt_of_lt_of_le (by positivity) E0
  rw [← le_div_iff₀' (by positivity)] at I; grw [I, if_neg z]; split
  --> I : Gh k ≤ D / E ^ 2;  h✝ : mx k < N / 10 ^ 8 + 1
  --> ⊢ D / E ^ 2 ≤ Rh k + (0 + 2 * ↑N ^ 2 * (1 / ↑(mx k) ^ 2))
  · grw [D1, ← R0]; field_simp at E0 ⊢; /-> E0 : ↑(mx k) ^ 2 ≤ ↑N ^ 2 * E  ⊢ ↑(mx k) ^ 2 * 2 ≤ E * (↑(mx k) ^ 2 * 0 + (↑(mx k) ^ 2 * 0 + ↑N ^ 2 * 2)) -/ nlinarith
  --> I : Gh k ≤ D / E ^ 2;  h✝ : ¬mx k < N / 10 ^ 8 + 1  ⊢ D / E ^ 2 ≤ Rh k + (0 + 2 * ↑N ^ 2 * 0)
  obtain ⟨a, b, c⟩ := H.F.2.1
  --> a : Eg 0 < 1e-16;  b : 5 ≤ Eg 1560000;  c : ∀ l < 1560000, 1 ≤ Eg l ^ 2 * rho (Eg (l + 1))
  generalize 1560000 = LL at b c
  --> LL : ℕ;  b : 5 ≤ Eg LL;  c : ∀ l < LL, 1 ≤ Eg l ^ 2 * rho (Eg (l + 1))
  have e (l) (h : E ≤ Eg l) (hl : l ≤ LL) : 1 ≤ E ^ 2 * rho E := by
    induction l with
    | zero =>
      --> h : E ≤ Eg 0;  hl : 0 ≤ LL
      have : 1 / 10^8 ≤ (mx k / N : ℝ) := by field_simp; norm_cast; /-> ⊢ N ≤ 10 ^ 8 * mx k -/ omega
      nlinarith
    | succ l ih =>
      --> ih : E ≤ Eg l → l ≤ LL → 1 ≤ E ^ 2 * rho E;  h : E ≤ Eg (l + 1);  hl : l + 1 ≤ LL
      refine (le_total E (Eg l)).elim (ih · (by omega)) fun p => (c l hl).trans ?_
      --> p : Eg l ≤ E  ⊢ Eg l ^ 2 * rho (Eg (l + 1)) ≤ E ^ 2 * rho E
      have : 0 ≤ Eg l := Real.exp_nonneg _
      unfold rho aj sj; simp only [neg_mul]; /-> ⊢ Eg l ^ 2 * ∑ x ∈ range 98, 0.50003 * Real.exp (↑x / 2 - 8) ^ 2 * Real.exp (-(Real.exp (↑x / 2 - 8) * Eg (l + 1))) ≤ E ^ 2 * ∑ x ∈ range 98, 0.50003 * Real.exp (↑x / 2 - 8) ^ 2 * Real.exp (-(Real.exp (↑x / 2 - 8) * E)) -/ gcongr
  have E5 : E ≤ 5 := (sum_le_sum (g := fun _ => (8/5:ℝ)) fun (i : Fin 3) _ => by nlinarith only [(f i).2.1, (yy_01 (k i)).1, (yy_01 (k i)).2]).trans (by norm_num)
  have := e LL (E5.trans b) le_rfl
  --> this : 1 ≤ E ^ 2 * rho E
  grw [← R, div_le_iff₀ (by positivity)]; /-> ⊢ D ≤ (D * rho E + (0 + 2 * ↑N ^ 2 * 0)) * E ^ 2 -/ nlinarith
omit H
def pt (p : ℕ) : T := fun i => pn p i
def GG (d : ℕ) := G fun i => co d i
lemma adist (a b : ℕ) : (a - b + (b - a) : ℕ) = (a - b : ZMod N) ∨ (a - b + (b - a) : ℕ) = -(a - b : ZMod N) := by
  rcases le_total a b with h | h <;> simp [h]
lemma W_sum (i) (f : ℕ → ℝ) : ∑ d ∈ range 4096, W i d * f d = ∑ p ∈ range 343, ∑ q ∈ range 343, Z i p q * f (cl i p q) := by
  simp only [W, sum_mul]; rw [← sum_comm_cycle]; /-> ⊢ ∑ x ∈ range 343, ∑ y ∈ range 343, ∑ z ∈ range 4096, (if cl i x y = z then Z i x y else 0) * f z = … -/ simp only [ite_mul, zero_mul, sum_ite_eq, mem_range, show ∀ p q, cl i p q < 4096 from fun _ _ => Nat.mod_lt _ (by simp), if_true]
include H
lemma ir_blk : ∑ d ∈ range 4096, W 3 d * (GG d - ∑ i, CC i * gi i d) ≤ zs * 1.1e-6 := by
  let w (k) := ∑ p ∈ range 343, ∑ q ∈ range 343, Z 3 p q * (cx k (pt p - pt q)).re
  have w0 (k) : 0 ≤ w k := by
    simp only [w, Z, sum_mul]; rw [sum_comm_cycle]
    --> ⊢ 0 ≤ ∑ z ∈ range 343, ∑ x ∈ range 343, ∑ y ∈ range 343, fa 3 z x * fa 3 z y * (cx k (pt x - pt y)).re
    simp only [cx_sub, mul_add, mul_mul_mul_comm _ (fa _ _ _), sum_add_distrib, ← sum_mul_sum, ← sq]; /-> ⊢ 0 ≤ ∑ x ∈ range 343, (∑ i ∈ range 343, fa 3 x i * (cx k (pt i)).re) ^ 2 + ∑ x ∈ range 343, (∑ i ∈ range 343, fa 3 x i * (cx k (pt i)).im) ^ 2 -/ positivity
  have w1 (k) : w k ≤ zs := sum_le_sum fun _ _ => sum_le_sum fun _ _ => (le_abs_self _).trans (by grw [abs_mul, Complex.abs_re_le_norm]; /-> k : T;  x✝³ : ℕ;  x✝² : x✝³ ∈ range 343;  x✝¹ : ℕ;  x✝ : x✝¹ ∈ range 343  ⊢ |Z 3 x✝³ x✝¹| * ‖cx k (pt x✝³ - pt x✝¹)‖ ≤ |Z 3 x✝³ x✝¹| -/ simp [cx])
  have q : (0:ℝ) < N := by simp [NeZero.pos]
  refine le_of_mul_le_mul_left ?_ (pow_pos q 3)
  --> ⊢ ↑N ^ 3 * ∑ d ∈ range 4096, W 3 d * (GG d - ∑ i, CC i * gi (↑i) d) ≤ ↑N ^ 3 * (zs * 11e-7)
  calc _ = ∑ k, w k * (Gh k - Rh k) := by
        rw [W_sum]; simp only [w, sum_mul, mul_sum (range _)]; rw [← sum_comm_cycle]; congr! 2 with p hp q hq
        --> p : ℕ;  hp : p ∈ range 343;  q : ℕ;  hq : q ∈ range 343
        --> ⊢ ↑N ^ 3 * (Z 3 p q * (GG (cl 3 p q) - ∑ i, CC i * gi (↑i) (cl 3 p q))) = ∑ z, Z 3 p q * (cx z (pt p - pt q)).re * (Gh z - Rh z)
        have r : Rl (pt p - pt q) (cl 3 p q) := fun i => by
          --> i : Fin 3  ⊢ ↑(co (cl 3 p q) ↑i) = (pt p - pt q) i ∨ ↑(co (cl 3 p q) ↑i) = -(pt p - pt q) i
          rw [H.F.2.2.1.1 3 (by simp) p (mem_range.1 hp) q (mem_range.1 hq) i i.2, qn, if_neg i.2.ne]; /-> ⊢ ↑(pn p ↑i - pn q ↑i + (pn q ↑i - pn p ↑i)) = (pt p - pt q) i ∨ ↑(pn p ↑i - pn q ↑i + (pn q ↑i - pn p ↑i)) = -(pt p - pt q) i -/ apply adist
        rw [mul_left_comm, mul_sub ((N:ℝ)^3), ← Rh_mom H r, GG, ← G_eq r, G_inv, ← sum_sub_distrib, mul_sum]; congr! 1; /-> x✝ : T;  a✝ : x✝ ∈ univ  ⊢ Z 3 p q * (Gh x✝ * (cx x✝ (pt p - pt q)).re - Rh x✝ * (cx x✝ (pt p - pt q)).re) = Z 3 p q * (cx x✝ (pt p - pt q)).re * (Gh x✝ - Rh x✝) -/ ring
    _ ≤ _ := sum_le_sum fun k _ => mul_le_mul_of_nonneg (w1 k) (sub_le_iff_le_add'.2 (Gh_le H k)) (w0 k) (by positivity)
    _ ≤ _ := by
      have := (w0 0).trans (w1 0)
      --> this : 0 ≤ zs
      have a : (N / 10^8 + 1 : ℕ) ≤ (N / 80000000 : ℝ) := by have := H.n; rw [le_div_iff₀ (by simp)]; norm_cast; /-> this : 10 ^ 19 < N  ⊢ (N / 10 ^ 8 + 1) * 80000000 ≤ N -/ omega
      grw [← mul_sum, sum_add_distrib, ← mul_sum, shell, a]; simp; /-> ⊢ zs * (1e-7 * ↑N ^ 3 + 2 * ↑N ^ 2 * (40 * (↑N / 80000000))) ≤ ↑N ^ 3 * (zs * 11e-7) -/ linarith
lemma rp_blk (i : Fin 3) : 0 ≤ ∑ d ∈ range 4096, W i d * GG d + ct i * CC i := by
  have v (p k) : (pt p k).val = pn p k := ZMod.val_cast_of_lt (by have := N_ok; unfold pn; /-> p : ℕ;  k : Fin 3;  this : 64 ≤ N ∧ N % 2 = 0  ⊢ p / 7 ^ (2 - ↑k) % 7 < N -/ omega)
  let S := {p ∈ range 343 | pn p i = 0}
  have s (r) (f : T → ℝ) : ∑ x ∈ BB i, (∑ p ∈ S, if pt p = x then fa i r p else 0) * f x = ∑ p ∈ S, fa i r p * f (pt p) := by
    simp only [sum_mul]; rw [sum_comm]; congr! 1 with p h; /-> p : ℕ;  h : p ∈ S  ⊢ ∑ x ∈ BB i, (if pt p = x then fa (↑i) r p else 0) * f x = fa (↑i) r p * f (pt p) -/ simp [@mem_B _ i (pt p) (by simp [pt, mem_filter.1 h])]
  refine (sum_nonneg (s := range 343) fun r _ => rp i (fun x => ∑ p ∈ S, if pt p = x then fa i r p else 0) (fun s => ∑ p ∈ range 343, fa i r p * sg (s (pt p - ee i))) fun a b h => ?_).trans_eq ?_
  --> r : ℕ;  x✝ : r ∈ range 343;  a b : T → Fin 2;  h : ∀ x ∈ HH i, a x = b x
  --> ⊢ ∑ p ∈ range 343, fa (↑i) r p * sg (a (pt p - ee i)) - ∑ x ∈ BB i, (∑ p ∈ S, if pt p = x then fa (↑i) r p else 0) * sg (a ((rf i) x)) = ∑ p ∈ range 343, fa (↑i) r p * sg (b (pt p - ee i)) - ∑ x ∈ BB i, (∑ p ∈ S, if pt p = x then fa (↑i) r p else 0) * sg (b ((rf i) x))
  · rw [s, s]; simp only [S, sum_filter, ← sum_sub_distrib]; congr! 1 with p
    --> p : ℕ;  a✝ : p ∈ range 343
    --> ⊢ (fa (↑i) r p * sg (a (pt p - ee i)) - if pn p ↑i = 0 then fa (↑i) r p * sg (a ((rf i) (pt p))) else 0) = fa (↑i) r p * sg (b (pt p - ee i)) - if pn p ↑i = 0 then fa (↑i) r p * sg (b ((rf i) (pt p))) else 0
    split_ifs with z
    --> z : pn p ↑i = 0  ⊢ fa (↑i) r p * sg (a (pt p - ee i)) - … = fa (↑i) r p * sg (b (pt p - ee i)) - …
    · simp [show rf i (pt p) = pt p - ee i by ext k; /-> k : Fin 3  ⊢ (rf i) (pt p) k = (pt p - ee i) k -/ by_cases e : k = i <;> simp [rf_eq, pt, e, z]]
    --> z : ¬pn p ↑i = 0  ⊢ fa (↑i) r p * sg (a (pt p - ee i)) - 0 = fa (↑i) r p * sg (b (pt p - ee i)) - 0
    · rw [h]; have := N_ok; simp [HH]; /-> this : 64 ≤ N ∧ N % 2 = 0  ⊢ 2 * (pt p i - 1).val < N -/ rw [ZMod.val_sub] <;> rw [v, val1] <;> unfold pn at * <;> omega
  --> ⊢ ∑ i_1 ∈ range 343, ((EV fun s => (∑ p ∈ range 343, fa (↑i) i_1 p * sg (s (pt p - ee i))) * ∑ p ∈ range 343, fa (↑i) i_1 p * sg ((s ∘ ⇑(rf i)) (pt p - ee i))) + (∑ x ∈ BB i, (∑ p ∈ S, if pt p = x then fa (↑i) i_1 p else 0) ^ 2) * (C0 (K i) - 2 * G (ee i))) = …
  rw [sum_add_distrib, W_sum, ← sum_mul, H.k]; refine congrArg₂ _ ?_ (congrArg (· * CC i) (sum_congr rfl fun r _ => ?_))
  --> ⊢ (∑ x ∈ range 343, EV fun s => (∑ p ∈ range 343, fa (↑i) x p * sg (s (pt p - ee i))) * ∑ p ∈ range 343, fa (↑i) x p * sg ((s ∘ ⇑(rf i)) (pt p - ee i))) = ∑ p ∈ range 343, ∑ q ∈ range 343, Z (↑i) p q * GG (cl (↑i) p q)
  · simp only [sum_mul_sum, mul_mul_mul_comm _ (sg _), EV_sum, EV_mul, Function.comp, EV_G]
    --> ⊢ ∑ x ∈ range 343, ∑ x_1 ∈ range 343, ∑ x_2 ∈ range 343, fa (↑i) x x_1 * fa (↑i) x x_2 * G (pt x_1 - ee i - (rf i) (pt x_2 - ee i)) = …
    rw [← sum_comm_cycle]; simp only [← sum_mul, Z]; congr! 3 with p hp q hq
    --> p : ℕ;  hp : p ∈ range 343;  q : ℕ;  hq : q ∈ range 343
    --> ⊢ G (pt p - ee i - (rf i) (pt q - ee i)) = GG (cl (↑i) p q)
    refine G_eq fun k => ?_
    --> k : Fin 3
    --> ⊢ ↑(co (cl (↑i) p q) ↑k) = … k ∨ ↑(co (cl (↑i) p q) ↑k) = -(pt p - ee i - (rf i) (pt q - ee i)) k
    rw [H.F.2.2.1.1 i (by omega) p (mem_range.1 hp) q (mem_range.1 hq) k k.2, qn]; simp only [Fin.val_inj]
    --> ⊢ ↑(if k = i then pn p ↑k + pn q ↑k - 1 + (1 - (pn p ↑k + pn q ↑k)) else pn p ↑k - pn q ↑k + (pn q ↑k - pn p ↑k)) = … ∨ ↑(if k = i then pn p ↑k + pn q ↑k - 1 + (1 - (pn p ↑k + pn q ↑k)) else pn p ↑k - pn q ↑k + (pn q ↑k - pn p ↑k)) = …
    split_ifs with e <;> refine (adist _ _).imp (·.trans ?_) (·.trans ?_) <;> simp [rf_eq, e, pt] <;> ring
  --> r : ℕ;  x✝ : r ∈ range 343
  --> ⊢ ∑ x ∈ BB i, (∑ p ∈ S, if pt p = x then fa (↑i) r p else 0) ^ 2 = ∑ p ∈ range 343, if pn p ↑i = 0 then fa (↑i) r p ^ 2 else 0
  simp only [sq]; rw [s, ← sum_filter]; congr! 2 with p h
  --> p : ℕ;  h : p ∈ {a ∈ range 343 | pn a ↑i = 0}
  --> ⊢ (∑ p_1 ∈ S, if pt p_1 = pt p then fa (↑i) r p_1 else 0) = fa (↑i) r p
  rw [sum_eq_single_of_mem p h fun q k n => if_neg fun e => ?_, if_pos rfl]
  --> q : ℕ;  k : q ∈ {a ∈ range 343 | pn a ↑i = 0};  n : q ≠ p;  e : pt q = pt p  ⊢ False
  have this (k : Fin 3) := (v q k).symm.trans (e ▸ v p k)
  --> this : ∀ (k : Fin 3), pn q ↑k = pn p ↑k
  have u (p) (h : p ∈ S) : p = pn p 0 * 49 + pn p 1 * 7 + pn p 2 := (by decide +kernel : ∀ p ∈ range 343, p = pn p 0 * 49 + pn p 1 * 7 + pn p 2) p (mem_filter.1 h).1
  simp [Fin.forall_fin_succ] at this; have := u p h; have := u q k; /-> this✝¹ : pn q 0 = pn p 0 ∧ pn q 1 = pn p 1 ∧ pn q 2 = pn p 2;  this✝ : p = pn p 0 * 49 + pn p 1 * 7 + pn p 2;  this : q = pn q 0 * 49 + pn q 1 * 7 + pn q 2 -/ omega
end I

end
end

section -- U.Ent


noncomputable section
open Finset Numerics
namespace I
def enc : ℕ → (ℕ → Fin 2) → ℕ | 0, _ => 0 | n+1, f => 2 * enc n (fun a => f (a+1)) + f 0
lemma enc_ok (n f) : enc n f < 2 ^ n ∧ ∀ a < n, enc n f / 2 ^ a % 2 = f a := by
  induction n generalizing f with
  --> ⊢ enc 0 f < 2 ^ 0 ∧ ∀ a < 0, enc 0 f / 2 ^ a % 2 = ↑(f a)
  | zero => simp [enc]
  | succ n ih =>
    --> ih : ∀ (f : ℕ → Fin 2), enc n f < 2 ^ n ∧ ∀ a < n, enc n f / 2 ^ a % 2 = ↑(f a)
    --> ⊢ enc (n + 1) f < 2 ^ (n + 1) ∧ ∀ a < n + 1, enc (n + 1) f / 2 ^ a % 2 = ↑(f a)
    obtain ⟨p, q⟩ := ih fun a => f (a+1)
    --> p : (enc n fun a => f (a + 1)) < 2 ^ n
    --> q : ∀ a < n, (enc n fun a => f (a + 1)) / 2 ^ a % 2 = ↑(f (a + 1))
    rw [enc]; refine ⟨by omega, ?_⟩; rintro (_ | a) h; /-> h : 0 < n + 1  ⊢ ((2 * enc n fun a => f (a + 1)) + ↑(f 0)) / 2 ^ 0 % 2 = ↑(f 0) -/ omega
    --> a : ℕ;  h : a + 1 < n + 1
    --> ⊢ ((2 * enc n fun a => f (a + 1)) + ↑(f 0)) / 2 ^ (a + 1) % 2 = ↑(f (a + 1))
    rw [← q a (by omega), pow_succ', ← Nat.div_div_eq_div_mul]; congr 2; /-> ⊢ ((2 * enc n fun a => f (a + 1)) + ↑(f 0)) / 2 = enc n fun a => f (a + 1) -/ omega
variable [Tor]
open Tor (K)
def PP (c a : ℕ) : T := fun i => pos c a i - 9
def Phi (c) (s : T → Fin 2) := Ph c (enc (hf c) fun a => s (PP c a)) (enc (hf c) fun a => s (PP c (a + hf c)))
lemma subp (F : Facts) {c} (hc : c < 2) : ∑ s : T → Fin 2, (∑ x, Phi c fun y => s (x + y)).exp ≤ Real.exp (54 * N ^ 2) := by
  obtain ⟨h0, p0, p1, -, -, k⟩ := F.2.2.2.1 c hc
  --> h0 : 0 < hf c;  p0 : ∀ i < 3, pos c 0 i = 9
  --> p1 : ∀ a < 2 * hf c, (∀ i < 3, pos c a i < 18) ∧ (a = 0 ∨ ∑ i ∈ range 3, pm c i * pos c a i < ∑ i ∈ range 3, pm c i * 9)
  --> k : ∀ h < 2 ^ hf c, ∀ l < 2 ^ (hf c - 1), Real.exp (Ph c (2 * l) h) + Real.exp (Ph c (2 * l + 1) h) ≤ 1
  obtain ⟨n, hn⟩ := Nat.exists_eq_add_one.2 h0
  --> n : ℕ;  hn : hf c = n + 1
  have z : PP c 0 = 0 := by ext i; /-> i : Fin 3  ⊢ PP c 0 i = 0 i -/ simp [PP, p0 i i.2]
  have nn := N_ok
  --> nn : 64 ≤ N ∧ N % 2 = 0
  let B : Finset T := Fintype.piFinset fun _ => (range (N - 18)).image fun a : ℕ => (a + 9 : ℕ)
  let key (x : T) := ∑ i : Fin 3, pm c i * (x i).val
  have lt (x) (h : x ∈ B) (a) (ha : 0 < a ∧ a < 2 * hf c) : key (x + PP c a) < key x := by
    simp only [B, Fintype.mem_piFinset, mem_image, mem_range] at h; choose v p q using h
    --> v : Fin 3 → ℕ;  p : ∀ (a : Fin 3), v a < N - 18;  q : ∀ (a : Fin 3), ↑(v a + 9) = x a
    obtain ⟨u, w⟩ := p1 a ha.2
    --> u : ∀ i < 3, pos c a i < 18
    --> w : a = 0 ∨ ∑ i ∈ range 3, pm c i * pos c a i < ∑ i ∈ range 3, pm c i * 9
    have e (i) : (x i).val = v i + 9 ∧ ((x + PP c a) i).val = v i + pos c a i := by
      have := p i; have := u i i.2
      --> this✝ : v i < N - 18;  this : pos c a ↑i < 18
      constructor <;> refine .trans (congrArg _ ?_) (ZMod.val_cast_of_lt (n := N) (by omega)) <;> simp [← q, PP]
    simpa only [key, e, mul_add, sum_add_distrib, add_lt_add_iff_left, sum_range] using w.resolve_left ha.1.ne'
  have cB : #B = (N - 18) ^ 3 := by
    rw [Fintype.card_piFinset_const, card_image_of_injOn, card_range]
    --> ⊢ Set.InjOn (fun a => ↑(a + 9)) ↑(range (N - 18))
    intro a p b q h; simp at p q h; /-> a b : ℕ;  p : a < N - 18;  q : b < N - 18;  h : ↑a = ↑b  ⊢ a = b -/ rw [← ZMod.val_cast_of_lt (by omega : a < N), h, ZMod.val_cast_of_lt (by omega)]
  obtain ⟨o, ho⟩ := card_pos.1 (cB ▸ Nat.pow_pos (by omega))
  --> o : T;  ho : o ∈ B
  let q (x) (s : T → Fin 2) := (Phi c fun y => s (x + y)).exp
  have cg (n) (f g : ℕ → Fin 2) (h : ∀ a < n, f a = g a) : enc n f = enc n g := by
    clear * - h; induction n generalizing f g with
    --> h : ∀ a < 0, f a = g a  ⊢ enc 0 f = enc 0 g
    | zero => rfl
    --> ih : ∀ (f g : ℕ → Fin 2), (∀ a < n, f a = g a) → enc n f = enc n g;  h : ∀ a < n + 1, f a = g a
    --> ⊢ enc (n + 1) f = enc (n + 1) g
    | succ n ih => rw [enc, enc, h 0 (by omega), ih _ _ fun a _ => h _ (by omega)]
  have q1 (x s) : q x s + q x (s + Pi.single x 1) ≤ 1 := by
    have e (a) (ha : 0 < a ∧ a < 2 * hf c) : (s + Pi.single x 1 : T → _) (x + PP c a) = s (x + PP c a) := by
      simp [show PP c a ≠ 0 from fun h => by simpa [h] using lt o ho a ha]
    --> e : ∀ (a : ℕ), 0 < a ∧ a < 2 * hf c → (s + Pi.single x 1) (x + PP c a) = s (x + PP c a)
    simp only [q, Phi]; rw [cg _ _ _ fun a (_ : a < hf c) => e (a + hf c) (by omega)]
    --> ⊢ Real.exp (Ph c (enc (hf c) fun a => s (x + PP c a)) (enc (hf c) fun a => s (x + PP c (a + hf c)))) + Real.exp (Ph c (enc (hf c) fun a => (s + Pi.single x 1) (x + PP c a)) (enc (hf c) fun a => s (x + PP c (a + hf c)))) ≤ 1
    have l := (enc_ok (hf c) fun a => s (x + PP c (a + hf c))).1
    --> l : (enc (hf c) fun a => s (x + PP c (a + hf c))) < 2 ^ hf c
    generalize enc _ (fun a => s (x + PP c (a + hf c))) = h at l
    --> h : ℕ;  l : h < 2 ^ hf c  ⊢ Real.exp (Ph c … h) + Real.exp (Ph c … h) ≤ 1
    have := k h l (enc n fun a => s (x + PP c (a + 1))) (hn ▸ (enc_ok _ _).1)
    --> this : Real.exp (Ph c (2 * enc n fun a => s (x + PP c (a + 1))) h) + Real.exp (Ph c ((2 * enc n fun a => s (x + PP c (a + 1))) + 1) h) ≤ 1
    rw [hn, enc, enc, cg n _ _ fun a _ => e (a + 1) (by omega)]
    --> ⊢ Real.exp (Ph c ((2 * enc n fun a => s (x + PP c (a + 1))) + ↑(s (x + PP c 0))) h) + Real.exp (Ph c ((2 * enc n fun a => s (x + PP c (a + 1))) + ↑((s + Pi.single x 1) (x + PP c 0))) h) ≤ 1
    simp [z]; generalize s x = a; fin_cases a; exact this; /-> ⊢ Real.exp (Ph c (… + ↑((fun i => i) ⟨1, ⋯⟩)) h) + Real.exp (Ph c (… + ↑((fun i => i) ⟨1, ⋯⟩ + 1)) h) ≤ 1 -/ exact (add_comm _ _).trans_le this
  have q0 (x s) : 0 ≤ q x s := Real.exp_nonneg _
  have m (S) (h : S ⊆ B) : (∑ s, ∏ x ∈ S, q x s) * 2 ^ #S ≤ 2 ^ N ^ 3 := by
    induction S using induction_on_max_value key with
    --> h : ∅ ⊆ B  ⊢ (∑ s, ∏ x ∈ ∅, q x s) * 2 ^ #∅ ≤ 2 ^ N ^ 3
    | empty => simp
    | insert x S a b ih =>
      --> x : T;  a : x ∉ S;  b : ∀ x_1 ∈ S, key x_1 ≤ key x
      --> ih : S ⊆ B → (∑ s, ∏ x ∈ S, q x s) * 2 ^ #S ≤ 2 ^ N ^ 3;  h : insert x S ⊆ B
      --> ⊢ (∑ s, ∏ x ∈ insert x S, q x s) * 2 ^ #(insert x S) ≤ 2 ^ N ^ 3
      rw [insert_subset_iff] at h
      --> h : x ∈ B ∧ S ⊆ B
      have e (s) : ∏ y ∈ S, q y (s + Pi.single x 1) = ∏ y ∈ S, q y s := prod_congr rfl fun y hy => by
        --> s : T → Fin 2;  y : T;  hy : y ∈ S  ⊢ q y (s + Pi.single x 1) = q y s
        have (d) (hd : d < 2 * hf c) : y + PP c d ≠ x := by
          rintro rfl; rcases d with _ | d; simp [z, hy] at a; /-> hd : d + 1 < 2 * hf c;  a : y + PP c (d + 1) ∉ S;  b : ∀ x ∈ S, key x ≤ key (y + PP c (d + 1));  h : y + PP c (d + 1) ∈ B ∧ S ⊆ B  ⊢ False -/ exact (b y hy).not_gt (lt y (h.2 hy) _ (by omega))
        simp only [q, Phi]; /-> ⊢ Real.exp (Ph c (enc (hf c) fun a => (s + Pi.single x 1) (y + PP c a)) (enc (hf c) fun a => (s + Pi.single x 1) (y + PP c (a + hf c)))) = Real.exp (Ph c (enc (hf c) fun a => s (y + PP c a)) (enc (hf c) fun a => s (y + PP c (a + hf c)))) -/ congr 2 <;> exact cg _ _ _ fun d _ => by rw [Pi.add_apply, Pi.single_eq_of_ne (this _ (by omega)), add_zero]
      grw [← ih h.2, card_insert_of_notMem a, pow_succ', ← mul_assoc, mul_two]; gcongr ?_ * _
      --> ⊢ ∑ s, ∏ x ∈ insert x S, q x s + ∑ s, ∏ x ∈ insert x S, q x s ≤ ∑ s, ∏ x ∈ S, q x s
      nth_rw 2 [← Equiv.sum_comp (.addRight (Pi.single x 1))]
      --> ⊢ ∑ s, ∏ x ∈ insert x S, q x s + ∑ i, ∏ x_1 ∈ insert x S, q x_1 ((Equiv.addRight (Pi.single x 1)) i) ≤ ∑ s, ∏ x ∈ S, q x s
      simp only [← sum_add_distrib, prod_insert a, Equiv.coe_addRight, e, ← add_mul]
      --> ⊢ ∑ x_1, (q x x_1 + q x (x_1 + Pi.single x 1)) * ∏ x ∈ S, q x x_1 ≤ ∑ s, ∏ x ∈ S, q x s
      exact sum_le_sum fun s _ => mul_le_of_le_one_left (prod_nonneg fun _ _ => q0 _ _) (q1 _ _)
  calc _ ≤ ∑ s, ∏ x ∈ B, q x s := sum_le_sum fun s _ => (Real.exp_sum _ _).trans_le <|
        prod_le_prod_of_subset_of_le_one (f := (q · s)) (subset_univ B) (fun _ _ => q0 _ _) fun x _ _ => (le_add_of_nonneg_right (q0 _ _)).trans (q1 x s)
    _ ≤ 2 ^ (54 * N ^ 2) := le_of_mul_le_mul_right ((m B le_rfl).trans (by
        --> ⊢ 2 ^ N ^ 3 ≤ 2 ^ (54 * N ^ 2) * 2 ^ #B
        rw [← pow_add, cB]; apply pow_le_pow_right₀ one_le_two
        --> ⊢ N ^ 3 ≤ 54 * N ^ 2 + (N - 18) ^ 3
        obtain ⟨l, e⟩ := Nat.exists_eq_add_of_le' (by omega : 18 ≤ N); simp [e]; ring_nf; omega)) (by positivity)
    _ ≤ _ := by grw [Real.exp_one_gt_two]; /-> ⊢ Real.exp 1 ^ (54 * N ^ 2) ≤ Real.exp (54 * ↑N ^ 2) -/ simp
def Ut (c g f : ℕ) (s : T → Fin 2) : ℝ := ut c g (∑ j ∈ range (gk c g), 2 ^ j * s (PP c (ga c g f j)))
def Qs (c) (s : T → Fin 2) := Qh c (enc (hf c) fun a => s (PP c a)) (enc (hf c) fun a => s (PP c (a + hf c)))
lemma Qs_nn (c) : 0 ≤ EV (Qs c) := by
  have e (l h) : Qh c l h = 1 / 1073741824 * ∑ g ∈ range (nq c), ∑ m ∈ range (qc g), qw g m * ((-1:ℝ) ^ qb c (if qe g = 0 then l else h) g 0 * (-1) ^ qb c (if qe g = 0 then h else l) g (m+1)) := by
    rw [Qh, one_div_mul_eq_div]; congr 1
    --> ⊢ ↑(qs c) - ↑(2 * ∑ g ∈ range (nq c), qt c (if qe g = 0 then h else l) g (qo c (if qe g = 0 then l else h) g)) = …
    simp only [qs, qt, qo, Nat.mod_add_mod, ← pow_add, mul_sum, Nat.cast_sum, ← sum_sub_distrib]; congr! 2
    --> a✝¹ : x✝¹ ∈ range (nq c);  a✝ : x✝ ∈ range (qc x✝¹)
    --> ⊢ ↑(qw x✝¹ x✝) - ↑(2 * (qw x✝¹ x✝ * ((qb c (if qe x✝¹ = 0 then l else h) x✝¹ 0 + qb c (if qe x✝¹ = 0 then h else l) x✝¹ (x✝ + 1)) % 2))) = ↑(qw x✝¹ x✝) * (-1) ^ (qb c (if qe x✝¹ = 0 then l else h) x✝¹ 0 + qb c (if qe x✝¹ = 0 then h else l) x✝¹ (x✝ + 1))
    generalize qb _ _ _ _ + _ = k
    --> k : ℕ  ⊢ ↑(qw x✝¹ x✝) - ↑(2 * (qw x✝¹ x✝ * (k % 2))) = ↑(qw x✝¹ x✝) * (-1) ^ k
    rw [neg_one_pow_eq_pow_mod_two]; rcases k.mod_two_eq_zero_or_one with h | h <;> simp [h]; /-> h : k % 2 = 1  ⊢ ↑(qw x✝¹ x✝) - 2 * ↑(qw x✝¹ x✝) = -↑(qw x✝¹ x✝) -/ ring
  have k (p : ℕ → T) (g m : ℕ) : Ch fun s : T → Fin 2 => (-1) ^ qb c (enc (hf c) fun a => s (p a)) g m := by
    unfold qb; induction 4 with
    --> ⊢ Ch fun s => (-1) ^ ∑ j ∈ range 0, if qa g m j < hf c then (enc (hf c) fun a => s (p a)) / 2 ^ qa g m j % 2 else 0
    | zero => simpa using Ch.one
    | succ n ih =>
      --> n : ℕ
      --> ih : Ch fun s => (-1) ^ ∑ j ∈ range n, if qa g m j < hf c then (enc (hf c) fun a => s (p a)) / 2 ^ qa g m j % 2 else 0
      --> ⊢ Ch fun s => (-1) ^ ∑ j ∈ range (n + 1), if qa g m j < hf c then (enc (hf c) fun a => s (p a)) / 2 ^ qa g m j % 2 else 0
      simp only [sum_range_succ, pow_add]; refine ih.mul ?_; split_ifs with h
      --> h : qa g m n < hf c  ⊢ Ch fun s => (-1) ^ ((enc (hf c) fun a => s (p a)) / 2 ^ qa g m n % 2)
      · convert Ch.sp (p (qa g m n)) with s; rw [(enc_ok _ _).2 _ h]; generalize s _ = a; /-> s : T → Fin 2;  a : Fin 2  ⊢ (-1) ^ ↑a = sg a -/ fin_cases a <;> simp
      --> h : ¬qa g m n < hf c  ⊢ Ch fun s => (-1) ^ 0
      · simpa using Ch.one
  unfold Qs; simp only [e, EV_mul, EV_sum]
  --> ⊢ 0 ≤ 1 / 1073741824 * ∑ x ∈ range (nq c), ∑ x_1 ∈ range (qc x), ↑(qw x x_1) * EV fun s => (-1) ^ qb c (if qe x = 0 then enc (hf c) fun a => s (PP c a) else enc (hf c) fun a => s (PP c (a + hf c))) x 0 * (-1) ^ qb c (if qe x = 0 then enc (hf c) fun a => s (PP c (a + hf c)) else enc (hf c) fun a => s (PP c a)) x (x_1 + 1)
  obtain ⟨W, a, b⟩ := EV_fe
  --> W : (T → Fin 2) → ℝ;  a : Fe W;  b : ∀ (f : (T → Fin 2) → ℝ), EV f = ev W f
  refine mul_nonneg (by simp) (sum_nonneg fun g _ => sum_nonneg fun m _ => mul_nonneg (by simp) ?_)
  --> g : ℕ;  x✝¹ : g ∈ range (nq c);  m : ℕ;  x✝ : m ∈ range (qc g)
  --> ⊢ 0 ≤ EV fun s => (-1) ^ qb c (if qe g = 0 then enc (hf c) fun a => s (PP c a) else …) g 0 * (-1) ^ qb c (if qe g = 0 then … else enc (hf c) fun a => s (PP c a)) g (m + 1)
  rw [b]; /-> ⊢ 0 ≤ ev W fun s => (-1) ^ qb c (if qe g = 0 then enc (hf c) fun a => s (PP c a) else enc (hf c) fun a => s (PP c (a + hf c))) g 0 * (-1) ^ qb c (if qe g = 0 then enc (hf c) fun a => s (PP c (a + hf c)) else enc (hf c) fun a => s (PP c a)) g (m + 1) -/ split_ifs <;> exact a.1.ev0 ((k _ _ _).mul (k _ _ _))
lemma Phi_eq (F : Facts) {c} (hc : c < 2) (s) : Phi c s = 1 / 4194304 * ∑ g ∈ range (ng c), (Ut c g 0 s - Ut c g 0 (s ∘ af (fun i => c = 0 ∧ gr c g i = 1) fun i => gt c g i - 18)) +
    ∑ g ∈ range (np c), kk c g * (sg (s (PP c (pa c g 0))) * sg (s (PP c (pa c g 1)))) - top c + (if c = 0 then 0 else 2 * lw (s (PP c 3)) (s (PP c 2)) (s (PP c 1)) (s (PP c 0))) + Qs c s := by
  obtain ⟨-, -, -, p, q, -⟩ := F.2.2.2.1 c hc
  --> p : ∀ g < np c, pa c g 0 < 2 * hf c ∧ pa c g 1 < 2 * hf c ∧ kk c g = (↑(pa c g 2) - ↑(pa c g 3)) / 2147483648
  --> q : ∀ g < ng c, ∀ j < gk c g, ga c g 0 j < 2 * hf c ∧ ga c g 1 j < 2 * hf c ∧ ∀ i < 3, if c = 0 ∧ gr c g i = 1 then pos c (ga c g 1 j) i + pos c (ga c g 0 j) i = gt c g i else pos c (ga c g 1 j) i + 18 = gt c g i + pos c (ga c g 0 j) i
  rw [Phi, Qs]; set l := enc _ fun a => s (PP c a); set h := enc _ fun a => s (PP c (a + _))
  --> ⊢ Ph c l h = … + Qh c l h
  have b (a) (ha : a < 2 * hf c) : bit c l h a = s (PP c a) := by
    rw [bit]; split <;> rw [(enc_ok _ _).2 _ (by omega)]; /-> h✝ : ¬a < hf c  ⊢ ↑(s (PP c (a - hf c + hf c))) = ↑(s (PP c a)) -/ rw [Nat.sub_add_cancel (by omega)]
  have d (a) : bit c l 0 a + bit c 0 h a = bit c l h a := by unfold bit; /-> ⊢ ((if a < hf c then l / 2 ^ a % 2 else 0 / 2 ^ (a - hf c) % 2) + if a < hf c then 0 / 2 ^ a % 2 else h / 2 ^ (a - hf c) % 2) = if a < hf c then l / 2 ^ a % 2 else h / 2 ^ (a - hf c) % 2 -/ split <;> simp
  rw [Ph, add_left_inj]; congr 1; swap
  --> ⊢ (if c = 0 then 0 else 2 * lw (bit c l h 3) (bit c l h 2) (bit c l h 1) (bit c l h 0)) = …
  · split; /-> h✝ : c = 0  ⊢ 0 = 0 -/ rfl
    --> h✝ : ¬c = 0
    --> ⊢ 2 * lw (bit c l h 3) (bit c l h 2) (bit c l h 1) (bit c l h 0) = 2 * lw ↑(s (PP c 3)) ↑(s (PP c 2)) ↑(s (PP c 1)) ↑(s (PP c 0))
    obtain rfl : c = 1 := by omega
    --> ⊢ 2 * lw (bit 1 l h 3) (bit 1 l h 2) (bit 1 l h 1) (bit 1 l h 0) = 2 * lw ↑(s (PP 1 3)) ↑(s (PP 1 2)) ↑(s (PP 1 1)) ↑(s (PP 1 0))
    simp [b, F.2.2.2.2.1.2.1]
  --> ⊢ (↑(ph c l h 0) - ↑(ph c l h 1)) / 1073741824 + ks c = …
  rw [sum_congr rfl (g := fun g => (ut c g (ix c 0 l g 0 + ix c 1 h g 0) - ut c g (ix c 0 l g 1 + ix c 1 h g 1) : ℝ)),
    sum_congr (s₁ := range (np c)) rfl (g := fun g => kk c g + (pa c g 3 - pa c g 2) * ((px c l g 0 + px c h g 1) % 2 : ℕ) / 1073741824)]
  --> ⊢ … = 1 / 4194304 * ∑ g ∈ range (ng c), (↑(ut c g (ix c 0 l g 0 + ix c 1 h g 0)) - ↑(ut c g (ix c 0 l g 1 + ix c 1 h g 1))) + ∑ g ∈ range (np c), (kk c g + (↑(pa c g 3) - ↑(pa c g 2)) * ↑((px c l g 0 + px c h g 1) % 2) / 1073741824) - top c
  · simp [ph, ks, sum_add_distrib, ← sum_div, sub_mul]; ring
  --> ⊢ ∀ x ∈ range (np c), kk c x * (sg (s (PP c (pa c x 0))) * sg (s (PP c (pa c x 1)))) = kk c x + (↑(pa c x 3) - ↑(pa c x 2)) * ↑((px c l x 0 + px c h x 1) % 2) / 1073741824
  all_goals intro g hg; rw [mem_range] at hg
  --> g : ℕ;  hg : g < np c
  --> ⊢ kk c g * (sg (s (PP c (pa c g 0))) * sg (s (PP c (pa c g 1)))) = kk c g + (↑(pa c g 3) - ↑(pa c g 2)) * ↑((px c l g 0 + px c h g 1) % 2) / 1073741824
  · obtain ⟨u, v, w⟩ := p g hg
    --> u : pa c g 0 < 2 * hf c;  v : pa c g 1 < 2 * hf c
    --> w : kk c g = (↑(pa c g 2) - ↑(pa c g 3)) / 2147483648
    rw [w, show px c l g 0 + px c h g 1 = s (PP c (pa c g 0)) + s (PP c (pa c g 1)) by rw [← b _ u, ← b _ v, ← d, ← d]; simp [px]; /-> ⊢ bit c l 0 (pa c g 0) + bit c l 0 (pa c g 1) + (bit c 0 h (pa c g 0) + bit c 0 h (pa c g 1)) = bit c l 0 (pa c g 0) + bit c 0 h (pa c g 0) + (bit c l 0 (pa c g 1) + bit c 0 h (pa c g 1)) -/ ring]
    --> ⊢ (↑(pa c g 2) - ↑(pa c g 3)) / 2147483648 * … = (↑(pa c g 2) - ↑(pa c g 3)) / 2147483648 + (↑(pa c g 3) - ↑(pa c g 2)) * ↑((↑(s (PP c (pa c g 0))) + ↑(s (PP c (pa c g 1)))) % 2) / 1073741824
    generalize s _ = a; generalize s _ = b; /-> a b : Fin 2  ⊢ … * (sg a * sg b) = … + (↑(pa c g 3) - ↑(pa c g 2)) * ↑((↑a + ↑b) % 2) / 1073741824 -/ fin_cases a <;> fin_cases b <;> simp <;> ring
  --> g : ℕ;  hg : g < ng c
  --> ⊢ Ut c g 0 s - Ut c g 0 (s ∘ ⇑(af (fun i => decide (c = 0 ∧ gr c g ↑i = 1)) fun i => ↑(gt c g ↑i) - 18)) = ↑(ut c g (ix c 0 l g 0 + ix c 1 h g 0)) - ↑(ut c g (ix c 0 l g 1 + ix c 1 h g 1))
  simp only [Ut, ix, ← sum_add_distrib, ← mul_add]; congr! 5 with j hj j hj <;> obtain ⟨u, v, w⟩ := q g hg j (mem_range.1 hj) <;> simp [d, b, u, v]
  --> j : ℕ;  hj : j ∈ range (gk c g);  u : ga c g 0 j < 2 * hf c;  v : ga c g 1 j < 2 * hf c
  --> w : ∀ i < 3, if c = 0 ∧ gr c g i = 1 then pos c (ga c g 1 j) i + pos c (ga c g 0 j) i = gt c g i else pos c (ga c g 1 j) i + 18 = gt c g i + pos c (ga c g 0 j) i
  --> ⊢ ↑(s ((af (fun i => decide (c = 0) && decide (gr c g ↑i = 1)) fun i => ↑(gt c g ↑i) - 18) (PP c (ga c g 0 j)))) = ↑(s (PP c (ga c g 1 j)))
  congr 2; ext i; have := w i i.2; simp [af_eq, PP]
  --> i : Fin 3
  --> this : if c = 0 ∧ gr c g ↑i = 1 then pos c (ga c g 1 j) ↑i + pos c (ga c g 0 j) ↑i = gt c g ↑i else pos c (ga c g 1 j) ↑i + 18 = gt c g ↑i + pos c (ga c g 0 j) ↑i
  --> ⊢ (if c = 0 ∧ gr c g ↑i = 1 then ↑(gt c g ↑i) - 18 - (↑(pos c (ga c g 0 j) ↑i) - 9) else ↑(gt c g ↑i) - 18 + (↑(pos c (ga c g 0 j) ↑i) - 9)) = ↑(pos c (ga c g 1 j) ↑i) - 9
  split_ifs at this ⊢ <;> linear_combination (norm := (push_cast; ring)) -congrArg (Nat.cast (R := ZMod N)) this
lemma ent (F : Facts) : ZZ.log ≤ N ^ 3 * (∑ i, K i * G (ee i) - ∑ g ∈ range (np 0), kk 0 g * G (PP 0 (pa 0 g 0) - PP 0 (pa 0 g 1)) + top 0) + 54 * N ^ 2 := by
  have z := ZZ_pos
  --> z : 0 < ZZ
  have : EV (fun s => (∑ x, Phi 0 fun y => s (x + y)) - Hm s + ZZ.log - 54 * N ^ 2 + 1) ≤ 1 := by
    refine div_le_one_of_le₀ ((sum_le_sum fun s _ => mul_le_mul_of_nonneg_left (Real.add_one_le_exp _) (by positivity)).trans ?_) z.le
    --> ⊢ ∑ i, Real.exp (Hm i) * Real.exp ((∑ x, Phi 0 fun y => i (x + y)) - Hm i + Real.log ZZ - 54 * ↑N ^ 2) ≤ ZZ
    simp only [Real.exp_sub, Real.exp_add, Real.exp_log z, mul_div, ← mul_assoc, mul_div_cancel_left₀ _ (Real.exp_ne_zero _), ← sum_div, ← sum_mul]
    --> ⊢ (∑ i, Real.exp (∑ x, Phi 0 fun y => i (x + y))) * ZZ / Real.exp (54 * ↑N ^ 2) ≤ ZZ
    grw [subp F two_pos]; /-> ⊢ Real.exp (54 * ↑N ^ 2) * ZZ / Real.exp (54 * ↑N ^ 2) ≤ ZZ -/ simp
  have e (x) : EV (fun s => Phi 0 fun y => s (x + y)) = EV fun s => Phi 0 s := EV_af (fun _ => false) x _
  simp only [EV_add, EV_sub, EV_c, EV_sum, e] at this
  --> this : (∑ x, EV fun s => Phi 0 s) - EV Hm + Real.log ZZ - 54 * ↑N ^ 2 + 1 ≤ 1
  simp only [Phi_eq F two_pos, funext Hm_eq, EV_add, EV_sub, EV_c, EV_sum, EV_mul, EV_G, EV_af _ _ (Ut _ _ _), if_true] at this
  --> this : ∑ x, (1 / 4194304 * ∑ x ∈ range (ng 0), (EV (Ut 0 x 0) - EV (Ut 0 x 0)) + ∑ x ∈ range (np 0), kk 0 x * G (PP 0 (pa 0 x 0) - PP 0 (pa 0 x 1)) - top 0 + 0 + EV (Qs 0)) - ∑ x, K x.2 * G (x.1 - (x.1 + ee x.2)) + Real.log ZZ - 54 * ↑N ^ 2 + 1 ≤ 1
  simp [Fintype.sum_prod_type, fun x => @G_eq _ (-x) x (by simp)] at this; /-> this : ↑N ^ 3 * (… - top 0) + ↑N ^ 3 * EV (Qs 0) - ↑N ^ 3 * ∑ x, K x * G (ee x) + Real.log ZZ ≤ 54 * ↑N ^ 2 -/ linarith [mul_nonneg (by positivity : (0:ℝ) ≤ N ^ 3) (Qs_nn 0)]
lemma den (F : Facts) : ∑ s : T → Fin 2, (∑ x, 2 * lw (s x) (s (x + ee 0)) (s (x + ee 1)) (s (x + ee 0 + ee 1))).exp ≤ Real.exp (54 * N ^ 2 + N ^ 3 * top 1) := by
  obtain ⟨a, -, b, -⟩ := F.2.2.2.2.1
  --> a : np 1 = 0 ∧ nq 1 = 0;  b : ∀ a < 4, ∀ i < 3, pos 1 a i = 9 - a / 2 ^ i % 2
  grw [Real.exp_add, ← subp F one_lt_two, sum_mul]; gcongr with s; rw [← Real.exp_add]; apply le_of_eq; congr 1
  --> s : T → Fin 2;  a✝ : s ∈ univ  ⊢ ∑ x, … = (∑ x, Phi 1 fun y => s (x + y)) + ↑N ^ 3 * top 1
  have e (g t) : ∑ x, Ut 1 g 0 (fun y => s (x + (t + y))) = ∑ x, Ut 1 g 0 fun y => s (x + y) := Fintype.sum_equiv (.addRight t) _ _ (by simp [add_assoc])
  simp [Phi_eq F one_lt_two, a, Qs, Qh, qs, sum_add_distrib, ← mul_sum, sum_comm (t := range (ng 1)), Function.comp_def, af_tr, e]
  --> ⊢ ∑ i, lw ↑(s i) ↑(s (i + ee 0)) ↑(s (i + ee 1)) ↑(s (i + ee 0 + ee 1)) = ∑ i, lw ↑(s (i + PP 1 3)) ↑(s (i + PP 1 2)) ↑(s (i + PP 1 1)) ↑(s (i + PP 1 0))
  refine Fintype.sum_equiv (.addRight (ee 0 + ee 1)) _ _ fun x => ?_
  --> x : T
  --> ⊢ lw ↑(s x) ↑(s (x + ee 0)) ↑(s (x + ee 1)) ↑(s (x + ee 0 + ee 1)) = lw ↑(s ((Equiv.addRight (ee 0 + ee 1)) x + PP 1 3)) ↑(s ((Equiv.addRight (ee 0 + ee 1)) x + PP 1 2)) ↑(s ((Equiv.addRight (ee 0 + ee 1)) x + PP 1 1)) ↑(s ((Equiv.addRight (ee 0 + ee 1)) x + PP 1 0))
  congr 3 <;> ext i <;> fin_cases i <;> simp [PP, b] <;> ring
end I

end
end

section -- U.KW


noncomputable section
open Finset Numerics
namespace I
variable {X : Type} [Fintype X] [DecidableEq X]
def qf (M : X → X → ℝ) (v : X → ℝ) := ∑ x, ∑ y, v x * v y * M x y
lemma paths (M : Matrix X X ℝ) (n) (B : Matrix X X ℝ) : ∑ s : Fin (n+1) → X, (∏ i : Fin n, M (s i.castSucc) (s i.succ)) * B (s (.last n)) (s 0) = (M ^ n * B).trace := by
  induction n generalizing B with
  --> ⊢ ∑ s, (∏ i, M (s i.castSucc) (s i.succ)) * B (s (Fin.last 0)) (s 0) = (M ^ 0 * B).trace
  | zero => simpa [Matrix.trace] using Equiv.sum_comp (.funUnique (Fin 1) X) fun x => B x x
  | succ n ih =>
    --> ih : ∀ (B : Matrix X X ℝ), ∑ s, (∏ i, M (s i.castSucc) (s i.succ)) * B (s (Fin.last n)) (s 0) = (M ^ n * B).trace
    --> ⊢ ∑ s, (∏ i, M (s i.castSucc) (s i.succ)) * B (s (Fin.last (n + 1))) (s 0) = (M ^ (n + 1) * B).trace
    rw [pow_succ', mul_assoc, Matrix.trace_mul_comm, mul_assoc, ← ih, ← Equiv.sum_comp (Fin.consEquiv _), Fintype.sum_prod_type_right]
    --> ⊢ ∑ y, ∑ x, (∏ i, M ((Fin.consEquiv fun i => X) (x, y) i.castSucc) ((Fin.consEquiv fun i => X) (x, y) i.succ)) * B ((Fin.consEquiv fun i => X) (x, y) (Fin.last (n + 1))) ((Fin.consEquiv fun i => X) (x, y) 0) = ∑ s, (∏ i, M (s i.castSucc) (s i.succ)) * (B * M) (s (Fin.last n)) (s 0)
    simp [Matrix.mul_apply, mul_sum, Fin.prod_univ_succ]; congr! 2; /-> x✝¹ : Fin (n + 1) → X;  a✝¹ : x✝¹ ∈ univ;  x✝ : X;  a✝ : x✝ ∈ univ  ⊢ (M x✝ (x✝¹ 0) * ∏ x, M (x✝¹ x.castSucc) (x✝¹ x.succ)) * B (x✝¹ (Fin.last n)) x✝ = (∏ i, M (x✝¹ i.castSucc) (x✝¹ i.succ)) * (B (x✝¹ (Fin.last n)) x✝ * M x✝ (x✝¹ 0)) -/ ring
lemma tr_sq {M : Matrix X X ℝ} (h : M.IsSymm) : (M ^ 2).trace = ∑ x, ∑ y, M x y ^ 2 := by
  simp only [sq]; /-> ⊢ (M * M).trace = ∑ x, ∑ x_1, M x x_1 * M x x_1 -/ exact sum_congr rfl fun x _ => sum_congr rfl fun y _ => congrArg _ (h.apply x y)
variable [Tor]
def Tr (M : X → X → ℝ) := ∑ s : ZMod N → X, ∏ i, M (s i) (s (i + 1))
lemma Tr_eq (M : Matrix X X ℝ) : Tr M = (M ^ 2 ^ (Tor.j + 6)).trace := by
  suffices ∀ n [NeZero n], ∑ s : ZMod n → X, ∏ i, M (s i) (s (i + 1)) = (M ^ n).trace from (this N).trans (by rw [N])
  rintro (_ | n) h; /-> h : NeZero 0  ⊢ ∑ s, ∏ i, M (s i) (s (i + 1)) = (M ^ 0).trace -/ exact (h.1 rfl).elim
  --> n : ℕ;  h : NeZero (n + 1)  ⊢ ∑ s, ∏ i, M (s i) (s (i + 1)) = (M ^ (n + 1)).trace
  rw [pow_succ, ← paths]; /-> ⊢ ∑ s, ∏ i, M (s i) (s (i + 1)) = ∑ s, (∏ i, M (s i.castSucc) (s i.succ)) * M (s (Fin.last n)) (s 0) -/ refine sum_congr rfl fun (s : Fin (n+1) → X) _ => (Fin.prod_univ_castSucc fun i => M (s i) (s (i + 1))).trans (by simp)
lemma ray (M : Matrix X X ℝ) (h : M.IsSymm) (v : X → ℝ) {l a : ℝ} (l0 : 0 ≤ l) (a0 : 0 < a) (p : ∑ x, v x ^ 2 ≤ a) (q : l * a ≤ qf M v) : l ^ N ≤ Tr M := by
  rw [Tr_eq, N, pow_succ]; generalize Tor.j + 5 = k
  --> k : ℕ  ⊢ l ^ (2 ^ k * 2) ≤ (M ^ (2 ^ k * 2)).trace
  have s {M : Matrix X X ℝ} {l} (l0 : 0 ≤ l) (q : l * a ≤ qf M v) : l ^ 2 * a ≤ ∑ x, (∑ y, M x y * v y) ^ 2 := by
    have := sum_mul_sq_le_sq_mul_sq univ v fun x => ∑ y, M x y * v y
    --> this : (∑ i, v i * ∑ y, M i y * v y) ^ 2 ≤ (∑ i, v i ^ 2) * ∑ i, (∑ y, M i y * v y) ^ 2
    rw [show ∑ x, v x * _ = qf M v by simp only [qf, mul_sum]; congr! 2; ring] at this
    --> this : qf M v ^ 2 ≤ (∑ i, v i ^ 2) * ∑ i, (∑ y, M i y * v y) ^ 2
    grw [p, ← q] at this; /-> this : (l * a) ^ 2 ≤ a * ∑ i, (∑ y, M i y * v y) ^ 2 -/ nlinarith
  induction k generalizing M l with
  | zero =>
    --> ⊢ l ^ (2 ^ 0 * 2) ≤ (M ^ (2 ^ 0 * 2)).trace
    refine le_of_mul_le_mul_right ((s l0 q).trans ?_) a0
    --> ⊢ ∑ x, (∑ y, M x y * v y) ^ 2 ≤ (M ^ (2 ^ 0 * 2)).trace * a
    rw [pow_zero, one_mul, tr_sq h, sum_mul]; gcongr; /-> x : X;  a✝ : x ∈ univ  ⊢ (∑ y, M x y * v y) ^ 2 ≤ (∑ y, M x y ^ 2) * a -/ grw [sum_mul_sq_le_sq_mul_sq, p]
  | succ k ih =>
    --> ih : ∀ (M : Matrix X X ℝ), M.IsSymm → ∀ {l : ℝ}, 0 ≤ l → l * a ≤ qf M v → l ^ (2 ^ k * 2) ≤ (M ^ (2 ^ k * 2)).trace
    --> ⊢ l ^ (2 ^ (k + 1) * 2) ≤ (M ^ (2 ^ (k + 1) * 2)).trace
    rw [pow_succ', mul_assoc, pow_mul l, pow_mul M]; refine ih _ (h.pow 2) (sq_nonneg l) ((s l0 q).trans_eq ?_)
    --> ⊢ ∑ x, (∑ y, M x y * v y) ^ 2 = qf (M ^ 2) v
    simp only [sq, sum_mul_sum]; rw [← sum_comm_cycle]; simp only [qf, Matrix.mul_apply, mul_sum]; congr! 3 with x _ y _ z; rw [h.apply x z]; /-> x : X;  a✝² : x ∈ univ;  y : X;  a✝¹ : y ∈ univ;  z : X;  a✝ : z ∈ univ  ⊢ M x z * v x * (M z y * v y) = v x * v y * (M x z * M z y) -/ ring
lemma Tr_le (M : Matrix X X ℝ) (h : M.IsSymm) (p : (M ^ 2 ^ 6).trace ≤ 1) : Tr M ≤ 1 := by
  rw [Tr_eq]; induction Tor.j with
  --> ⊢ (M ^ 2 ^ (0 + 6)).trace ≤ 1
  | zero => exact p
  | succ k ih =>
    --> k : ℕ;  ih : (M ^ 2 ^ (k + 6)).trace ≤ 1  ⊢ (M ^ 2 ^ (k + 1 + 6)).trace ≤ 1
    rw [pow_succ, pow_mul] at ih ⊢; rw [tr_sq (h.pow _), pow_succ 2, pow_mul]; rw [tr_sq (h.pow _)] at ih
    --> ih : ∑ x, ∑ y, (M ^ 2 ^ (k + 5)) x y ^ 2 ≤ 1  ⊢ ∑ x, ∑ y, ((M ^ 2 ^ (k + 5)) ^ 2) x y ^ 2 ≤ 1
    have s := h.pow (2 ^ (k + 5)); generalize M ^ 2 ^ (k + 5) = A at *
    --> A : Matrix X X ℝ;  ih : ∑ x, ∑ y, A x y ^ 2 ≤ 1;  s : A.IsSymm  ⊢ ∑ x, ∑ y, (A ^ 2) x y ^ 2 ≤ 1
    refine le_trans ?_ (mul_le_one₀ ih (by positivity) ih)
    --> ⊢ ∑ x, ∑ y, (A ^ 2) x y ^ 2 ≤ (∑ x, ∑ y, A x y ^ 2) * ∑ x, ∑ y, A x y ^ 2
    rw [sum_mul_sum]; gcongr with x _ y; simp only [sq A, Matrix.mul_apply, s.apply y]; /-> x : X;  a✝¹ : x ∈ univ;  y : X;  a✝ : y ∈ univ  ⊢ (∑ x_1, A x x_1 * A y x_1) ^ 2 ≤ (∑ y, A x y ^ 2) * ∑ y_1, A y y_1 ^ 2 -/ apply sum_mul_sq_le_sq_mul_sq
lemma zp {ι A B : Type} [Fintype ι] [DecidableEq ι] [Fintype A] [Fintype B] (f : (ι → A × B) → ℝ) : ∑ s, f s = ∑ a : ι → A, ∑ b : ι → B, f fun i => (a i, b i) := by
  rw [← Fintype.sum_prod_type']; /-> ⊢ ∑ s, f s = ∑ x, f fun i => (x.1 i, x.2 i) -/ exact Fintype.sum_equiv (.arrowProdEquivProdArrow ..) _ _ fun _ => rfl
abbrev S2 := Fin 2 × Fin 2
def f4 (a b c d : S2) := fw a.1 a.2 b.1 b.2 c.1 c.2 d.1 d.2
lemma f4s (a b c d) : f4 a b c d = f4 b a d c ∧ f4 a b c d = f4 c d a b ∧ f4 a b c d = f4 a.swap b.swap c.swap d.swap := by
  refine ⟨?_, ?_, ?_⟩ <;> simp only [f4, fw, lw, pv, ss, Prod.swap] <;> ring
def row (s t : ZMod N → S2) := ∏ x, (f4 (s x) (s (x+1)) (t x) (t (x+1))).exp
lemma mps (F : Facts) : ((fup + top 1 + 0.000000001).exp ^ N) ^ N ≤ Tr row := by
  obtain ⟨-, -, -, a, b, c⟩ := F.2.2.2.2.1
  --> a : ∑ p ∈ range 2, ∑ q ∈ range 2, ∑ a ∈ range 4, ∑ b ∈ range 4, mM 6 p q a b p q a b ≤ 1
  --> b : ∑ p ∈ range 2, ∑ q ∈ range 2, ∑ a ∈ range 4, ∑ t ∈ range 2, ∑ u ∈ range 2, ∑ b ∈ range 4, ve p q a t u b ^ 2 ≤ 1
  --> c : Real.exp (fup + top 1 + 1e-9) ≤ ∑ p ∈ range 2, ∑ q ∈ range 2, ∑ a ∈ range 4, ∑ t ∈ range 2, ∑ u ∈ range 2, ∑ b ∈ range 4, ∑ r ∈ range 2, ∑ s ∈ range 2, ∑ c ∈ range 4, ∑ v ∈ range 2, ∑ w ∈ range 2, ∑ d ∈ range 4, ve p q a t u b * ve r s c v w d * (mA p q a r s c * mA t u b v w d * Real.exp (fw p q r s t u v w))
  let A (s : S2) (a : Fin 4) (t : S2) (b : Fin 4) := mA s.1 s.2 a t.1 t.2 b
  have sy (s a t b) : A s a t b = A t b s a := add_comm _ _
  refine ray row (.ext fun _ _ => prod_congr rfl fun _ _ => congrArg _ (f4s ..).2.1) (fun s => ∑ a : ZMod N → Fin 4, ∏ x, A (s x) (a x) (s (x+1)) (a (x+1))) (by positivity) one_pos ?_ ?_
  --> ⊢ ∑ x, (∑ a, ∏ x_1, A (x x_1) (a x_1) (x (x_1 + 1)) (a (x_1 + 1))) ^ 2 ≤ 1
  · let M := Matrix.of fun x y : S2 × Fin 4 × Fin 4 => A x.1 x.2.1 y.1 y.2.1 * A x.1 x.2.2 y.1 y.2.2
    have e (k x y) : (M ^ 2 ^ k) x y = mM k x.1.1 x.1.2 x.2.1 x.2.2 y.1.1 y.1.2 y.2.1 y.2.2 := by
      induction k generalizing x y with
      --> ⊢ (M ^ 2 ^ 0) x y = mM 0 ↑x.1.1 ↑x.1.2 ↑x.2.1 ↑x.2.2 ↑y.1.1 ↑y.1.2 ↑y.2.1 ↑y.2.2
      | zero => rw [mM]; /-> ⊢ (M ^ 2 ^ 0) x y = if 0 = 0 then mA ↑x.1.1 ↑x.1.2 ↑x.2.1 ↑y.1.1 ↑y.1.2 ↑y.2.1 * mA ↑x.1.1 ↑x.1.2 ↑x.2.2 ↑y.1.1 ↑y.1.2 ↑y.2.2 else ∑ t ∈ range 2, ∑ u ∈ range 2, ∑ e ∈ range 4, ∑ f ∈ range 4, mM (0 - 1) (↑x.1.1) (↑x.1.2) (↑x.2.1) (↑x.2.2) t u e f * mM (0 - 1) t u e f ↑y.1.1 ↑y.1.2 ↑y.2.1 ↑y.2.2 -/ simp [M, A]
      --> ih : ∀ (x y : S2 × Fin 4 × Fin 4), (M ^ 2 ^ k) x y = mM k ↑x.1.1 ↑x.1.2 ↑x.2.1 ↑x.2.2 ↑y.1.1 ↑y.1.2 ↑y.2.1 ↑y.2.2
      --> ⊢ (M ^ 2 ^ (k + 1)) x y = mM (k + 1) ↑x.1.1 ↑x.1.2 ↑x.2.1 ↑x.2.2 ↑y.1.1 ↑y.1.2 ↑y.2.1 ↑y.2.2
      | succ k ih => rw [mM, if_neg (by simp), pow_succ, pow_mul, sq, Matrix.mul_apply]; /-> ⊢ ∑ j, (M ^ 2 ^ k) x j * (M ^ 2 ^ k) j y = ∑ t ∈ range 2, ∑ u ∈ range 2, ∑ e ∈ range 4, ∑ f ∈ range 4, mM (k + 1 - 1) (↑x.1.1) (↑x.1.2) (↑x.2.1) (↑x.2.2) t u e f * mM (k + 1 - 1) t u e f ↑y.1.1 ↑y.1.2 ↑y.2.1 ↑y.2.2 -/ simp only [ih, Fintype.sum_prod_type, sum_range, Nat.add_sub_cancel]
    refine le_of_eq_of_le ?_ (Tr_le M (.ext fun _ _ => congrArg₂ (fun a b : ℝ => a * b) (sy ..) (sy ..)) (by simpa only [Matrix.trace, Matrix.diag, e, Fintype.sum_prod_type, sum_range] using a))
    --> ⊢ ∑ x, (∑ a, ∏ x_1, A (x x_1) (a x_1) (x (x_1 + 1)) (a (x_1 + 1))) ^ 2 = Tr M
    simp only [Tr, zp, M, Matrix.of_apply, prod_mul_distrib, sq, sum_mul_sum]
  --> ⊢ Real.exp (fup + top 1 + 1e-9) ^ N * 1 ≤ qf row fun s => ∑ a, ∏ x, A (s x) (a x) (s (x + 1)) (a (x + 1))
  rw [mul_one]
  --> ⊢ Real.exp (fup + top 1 + 1e-9) ^ N ≤ qf row fun s => ∑ a, ∏ x, A (s x) (a x) (s (x + 1)) (a (x + 1))
  refine (ray (X := (S2 × Fin 4) × S2 × Fin 4) (fun x y => A x.1.1 x.1.2 y.1.1 y.1.2 * A x.2.1 x.2.2 y.2.1 y.2.2 * (f4 x.1.1 y.1.1 x.2.1 y.2.1).exp) (.ext fun x y => ?_) (fun x => ve x.1.1.1 x.1.1.2 x.1.2 x.2.1.1 x.2.1.2 x.2.2) (by positivity) one_pos ?_ ?_).trans_eq ?_
  --> x y : (S2 × Fin 4) × S2 × Fin 4
  --> ⊢ A y.1.1 y.1.2 x.1.1 x.1.2 * A y.2.1 y.2.2 x.2.1 x.2.2 * Real.exp (f4 y.1.1 x.1.1 y.2.1 x.2.1) = A x.1.1 x.1.2 y.1.1 y.1.2 * A x.2.1 x.2.2 y.2.1 y.2.2 * Real.exp (f4 x.1.1 y.1.1 x.2.1 y.2.1)
  · rw [sy y.1.1, sy y.2.1, (f4s ..).1]
  --> ⊢ ∑ x, ve ↑x.1.1.1 ↑x.1.1.2 ↑x.1.2 ↑x.2.1.1 ↑x.2.1.2 ↑x.2.2 ^ 2 ≤ 1
  · simpa only [Fintype.sum_prod_type, sum_range] using b
  --> ⊢ Real.exp (fup + top 1 + 1e-9) * 1 ≤ qf (fun x y => A x.1.1 x.1.2 y.1.1 y.1.2 * A x.2.1 x.2.2 y.2.1 y.2.2 * Real.exp (f4 x.1.1 y.1.1 x.2.1 y.2.1)) fun x => ve ↑x.1.1.1 ↑x.1.1.2 ↑x.1.2 ↑x.2.1.1 ↑x.2.1.2 ↑x.2.2
  · simp (maxSteps := 9999999) only [qf, ↓Fintype.sum_prod_type, mul_one, A, f4]; refine c.trans (le_of_eq ?_); clear c a b
    iterate 12 refine (sum_range _).trans (sum_congr rfl fun _ _ => ?_)
    --> x✝²³ : Fin 2;  x✝²² : x✝²³ ∈ univ;  x✝²¹ : Fin 2;  x✝²⁰ : x✝²¹ ∈ univ;  x✝¹⁹ : Fin 4
    --> x✝¹⁸ : x✝¹⁹ ∈ univ;  x✝¹⁷ : Fin 2;  x✝¹⁶ : x✝¹⁷ ∈ univ;  x✝¹⁵ : Fin 2;  x✝¹⁴ : x✝¹⁵ ∈ univ
    --> x✝¹³ : Fin 4;  x✝¹² : x✝¹³ ∈ univ;  x✝¹¹ : Fin 2;  x✝¹⁰ : x✝¹¹ ∈ univ;  x✝⁹ : Fin 2;  x✝⁸ : x✝⁹ ∈ univ
    --> x✝⁷ : Fin 4;  x✝⁶ : x✝⁷ ∈ univ;  x✝⁵ : Fin 2;  x✝⁴ : x✝⁵ ∈ univ;  x✝³ : Fin 2;  x✝² : x✝³ ∈ univ
    --> x✝¹ : Fin 4;  x✝ : x✝¹ ∈ univ  ⊢ (long)
    rfl
  --> ⊢ (Tr fun x y => A x.1.1 x.1.2 y.1.1 y.1.2 * A x.2.1 x.2.2 y.2.1 y.2.2 * Real.exp (f4 x.1.1 y.1.1 x.2.1 y.2.1)) = …
  simp only [Tr, qf, zp (A := S2 × Fin 4), zp (A := S2), sum_mul_sum]
  --> ⊢ ∑ x, ∑ x_1, ∑ x_2, ∑ x_3, ∏ x_4, A (x x_4) (x_1 x_4) (x (x_4 + 1)) (x_1 (x_4 + 1)) * A (x_2 x_4) (x_3 x_4) (x_2 (x_4 + 1)) (x_3 (x_4 + 1)) * Real.exp (f4 (x x_4) (x (x_4 + 1)) (x_2 x_4) (x_2 (x_4 + 1))) = ∑ x, ∑ x_1, (∑ i, ∑ j, (∏ x_2, A (x x_2) (i x_2) (x (x_2 + 1)) (i (x_2 + 1))) * ∏ x, A (x_1 x) (j x) (x_1 (x + 1)) (j (x + 1))) * row x x_1
  simp only [sum_mul, row, prod_mul_distrib]; /-> ⊢ ∑ x, ∑ x_1, ∑ x_2, ∑ x_3, ((∏ x_4, …) * ∏ x, A (x_2 x) (x_3 x) (x_2 (x + 1)) (x_3 (x + 1))) * ∏ x_4, … = ∑ x, ∑ x_1, ∑ x_2, ∑ i, ((∏ x_3, A (x x_3) (x_2 x_3) (x (x_3 + 1)) (x_2 (x_3 + 1))) * ∏ x, A (x_1 x) (i x) (x_1 (x + 1)) (i (x + 1))) * ∏ x_3, Real.exp (f4 (x x_3) (x (x_3 + 1)) (x_1 x_3) (x_1 (x_3 + 1))) -/ exact sum_congr rfl fun _ _ => sum_comm
lemma kw (F : Facts) (hK : ∀ i, Tor.K i = Kc i) : (((fup + top 1 + 0.000000001).exp ^ N) ^ N) ^ N ≤
    ZZ * ∑ s : T → Fin 2, (∑ x, 2 * lw (s x) (s (x + ee 0)) (s (x + ee 1)) (s (x + ee 0 + ee 1))).exp := by
  let La := ZMod N → ZMod N → Fin 2
  let p (u : La) := ∑ y, ∑ x, lw (u y x) (u y (x+1)) (u (y+1) x) (u (y+1) (x+1))
  let q (u v : La) := let w y x := (u y x, v y x); ∑ y, ∑ x, f4 (w y x) (w y (x+1)) (w (y+1) x) (w (y+1) (x+1))
  let e : T ≃ ZMod N × ZMod N × ZMod N := ⟨fun x => (x 2, x 1, x 0), fun x => ![x.2.2, x.2.1, x.1], fun x => by ext i; fin_cases i <;> rfl, fun _ => rfl⟩
  have e1 (f : (ZMod N → La) → ℝ) : ∑ s : T → Fin 2, f (fun z y x => s ![x, y, z]) = ∑ s, f s :=
    Equiv.sum_comp ((e.arrowCongr (.refl _)).trans ((Equiv.curry ..).trans (.piCongrRight fun _ => .curry ..))) f
  have e2 (f : T → ℝ) : ∑ x, f x = ∑ z, ∑ y, ∑ x, f ![x, y, z] := by simp only [← e.symm.sum_comp, Fintype.sum_prod_type]; /-> ⊢ ∑ x, ∑ x_1, ∑ y, f (e.symm (x, x_1, y)) = ∑ z, ∑ y, ∑ x, f ![x, y, z] -/ rfl
  have e3 (x y z) : ![x, y, z] + ee 0 = ![x+1, y, z] ∧ ![x, y, z] + ee 1 = ![x, y+1, z] ∧ ![x, y, z] + ee 2 = ![x, y, z+1] := by
    refine ⟨?_, ?_, ?_⟩ <;> ext i <;> rw [Pi.add_apply] <;> fin_cases i <;> simp
  have a0 : 0 < ∑ u, (p u).exp ^ 2 := by positivity
  have b0 := le_trans (by positivity : (0:ℝ) ≤ _) (mps F)
  --> b0 : 0 ≤ Tr row
  have := ray (fun u v => (q u v - p u - p v).exp) (.ext fun u v => ?_) (fun u => (p u).exp) (div_nonneg b0 a0.le) a0 le_rfl ?_
  --> this : (Tr row / ∑ u, Real.exp (p u) ^ 2) ^ N ≤ Tr fun u v => Real.exp (q u v - p u - p v)
  · rw [div_pow, div_le_iff₀ (by positivity)] at this
    --> this : Tr row ^ N ≤ (Tr fun u v => Real.exp (q u v - p u - p v)) * (∑ u, Real.exp (p u) ^ 2) ^ N
    grw [mps F, this]; refine (congrArg₂ _ ((e1 _).symm.trans (sum_congr rfl fun s _ => ?_)) ?_).le
    --> s : T → Fin 2;  x✝ : s ∈ univ
    --> ⊢ ∏ i, (fun u v => Real.exp (q u v - p u - p v)) ((fun z y x => s ![x, y, z]) i) ((fun z y x => s ![x, y, z]) (i + 1)) = Real.exp (Hm s)
    · obtain ⟨B, hB⟩ : ∃ B : Fin 3 → T → ℝ, ∀ (i : Fin 3) x, Kc i * (sg (s x) * sg (s (x + ee i))) = B i x := ⟨_, fun _ _ => rfl⟩
      have sh (i : Fin 3) (t) : ∑ x, B i (x + t) = ∑ x, B i x := Equiv.sum_comp (.addRight t) _
      rw [← Real.exp_sum, show Hm s = ∑ x, ∑ i : Fin 3, (B i x + B i (x + ee (i+1)) + B i (x + ee (i+2)) + B i (x + (ee (i+1) + ee (i+2)))) / 4 by
        rw [sum_comm]; simp only [Hm_eq, Fintype.sum_prod_type_right, hK, hB, ← sum_div, sum_add_distrib, sh]; ring, e2]
      --> ⊢ Real.exp (∑ x, (q ((fun z y x => s ![x, y, z]) x) ((fun z y x => s ![x, y, z]) (x + 1)) - p ((fun z y x => s ![x, y, z]) x) - p ((fun z y x => s ![x, y, z]) (x + 1)))) = Real.exp (∑ z, ∑ y, ∑ x, ∑ i, (B i ![x, y, z] + B i (![x, y, z] + ee (i + 1)) + B i (![x, y, z] + ee (i + 2)) + B i (![x, y, z] + (ee (i + 1) + ee (i + 2)))) / 4)
      simp only [p, q, ← sum_sub_distrib]; congr! 4
      --> x✝² : ZMod N;  a✝² : x✝² ∈ univ;  x✝¹ : ZMod N;  a✝¹ : x✝¹ ∈ univ;  x✝ : ZMod N;  a✝ : x✝ ∈ univ
      --> ⊢ (long)
      simp only [Fin.sum_univ_three, ← hB, Fin.reduceAdd, ← add_assoc, e3, f4, fw, lw, ss, sg, Fin.val_zero, Fin.val_one, Fin.val_two]; ring
    --> ⊢ (∑ u, Real.exp (p u) ^ 2) ^ N = …
    rw [show ∀ a : ℝ, a ^ N = ∏ _ : ZMod N, a by simp, Fintype.prod_sum, ← e1]
    --> ⊢ ∑ s, ∏ i, Real.exp (p ((fun z y x => s ![x, y, z]) i)) ^ 2 = …
    simp only [e2, e3, ← Real.exp_nat_mul, ← Real.exp_sum, p, mul_sum, Nat.cast_ofNat]
  --> u v : La  ⊢ Real.exp (q v u - p v - p u) = Real.exp (q u v - p u - p v)
  · rw [sub_right_comm]; simp only [q]; congr! 5; /-> x✝¹ : ZMod N;  a✝¹ : x✝¹ ∈ univ;  x✝ : ZMod N;  a✝ : x✝ ∈ univ  ⊢ f4 (v x✝¹ x✝, u x✝¹ x✝) (v x✝¹ (x✝ + 1), u x✝¹ (x✝ + 1)) (v (x✝¹ + 1) x✝, u (x✝¹ + 1) x✝) (v (x✝¹ + 1) (x✝ + 1), u (x✝¹ + 1) (x✝ + 1)) = f4 (u x✝¹ x✝, v x✝¹ x✝) (u x✝¹ (x✝ + 1), v x✝¹ (x✝ + 1)) (u (x✝¹ + 1) x✝, v (x✝¹ + 1) x✝) (u (x✝¹ + 1) (x✝ + 1), v (x✝¹ + 1) (x✝ + 1)) -/ exact (f4s ..).2.2
  --> ⊢ (Tr row / ∑ u, Real.exp (p u) ^ 2) * ∑ u, Real.exp (p u) ^ 2 ≤ qf (fun u v => Real.exp (q u v - p u - p v)) fun u => Real.exp (p u)
  rw [div_mul_cancel₀ _ a0.ne', qf, ← Fintype.sum_prod_type']
  --> ⊢ Tr row ≤ ∑ x, Real.exp (p x.1) * Real.exp (p x.2) * Real.exp (q x.1 x.2 - p x.1 - p x.2)
  refine (Fintype.sum_equiv ((Equiv.piCongrRight fun _ => .arrowProdEquivProdArrow ..).trans (.arrowProdEquivProdArrow ..)) _ _ fun s => ?_).le
  --> s : ZMod N → ZMod N → Fin 2 × Fin 2  ⊢ (long)
  simp only [← Real.exp_add, sub_sub, add_sub_cancel, row, ← Real.exp_sum]; rfl
end I

end
end

section -- U.Main



open Finset Problem Numerics
namespace I
lemma contra [Tor] (H : Hy) : False := by
  have a := kw H.F H.k
  --> a : ((Real.exp (fup + top 1 + 1e-9) ^ N) ^ N) ^ N ≤ ZZ * ∑ s, Real.exp (∑ x, 2 * lw ↑(s x) ↑(s (x + ee 0)) ↑(s (x + ee 1)) ↑(s (x + ee 0 + ee 1)))
  have z := ZZ_pos
  --> z : 0 < ZZ
  grw [den H.F, ← Real.exp_log z, ent H.F] at a
  --> a : … ≤ Real.exp (↑N ^ 3 * (∑ i, Tor.K i * G (ee i) - ∑ g ∈ range (np 0), kk 0 g * G (PP 0 (pa 0 g 0) - PP 0 (pa 0 g 1)) + top 0) + 54 * ↑N ^ 2) * Real.exp (54 * ↑N ^ 2 + ↑N ^ 3 * top 1)
  simp only [← Real.exp_nat_mul, ← Real.exp_add, Real.exp_le_exp, H.k] at a
  --> a : ↑N * (↑N * (↑N * (fup + top 1 + 1e-9))) ≤ ↑N ^ 3 * (∑ x, Kc ↑x * G (ee x) - … + top 0) + 54 * ↑N ^ 2 + (54 * ↑N ^ 2 + ↑N ^ 3 * top 1)
  rw [sum_congr (s₁ := range _) rfl (g := fun g => kk 0 g * GG (pl g)) fun g h => congrArg _ (G_eq fun k => by
    --> g : ℕ;  h : g ∈ range (np 0);  k : Fin 3
    --> ⊢ ↑(co (pl g) ↑k) = (PP 0 (pa 0 g 0) - PP 0 (pa 0 g 1)) k ∨ ↑(co (pl g) ↑k) = -(PP 0 (pa 0 g 0) - PP 0 (pa 0 g 1)) k
    rw [H.F.2.2.1.2 g (mem_range.1 h) k k.2]; simp only [Pi.sub_apply, PP, sub_sub_sub_cancel_right]; apply adist)] at a
  --> a : … ≤ ↑N ^ 3 * (∑ x, Kc ↑x * G (ee x) - ∑ g ∈ range (np 0), kk 0 g * GG (pl g) + top 0) + 54 * ↑N ^ 2 + (54 * ↑N ^ 2 + ↑N ^ 3 * top 1)
  have g1 (i : Fin 3) : GG (16 ^ i.1) = G (ee i) := congrArg G (by ext k; /-> i k : Fin 3  ⊢ ↑(co (16 ^ ↑i) ↑k) = ee i k -/ fin_cases i <;> fin_cases k <;> simp [co])
  have g2 : ∀ i : Fin 3, 16 ^ i.1 < 4096 := by decide
  have g3 (g) : pl g < 4096 := Nat.mod_lt _ (by simp)
  have b : ∑ d ∈ range 4096, res d * GG d ≤ ∑ d ∈ range 4095, |res (d+1)| + res 0 := by
    rw [sum_range_succ']; gcongr
    --> k : ℕ;  a✝ : k ∈ range 4095  ⊢ res (k + 1) * GG (k + 1) ≤ |res (k + 1)|
    · grw [le_abs_self (_ * _), abs_mul, GG, abs_of_nonneg (G_01 _).1, (G_01 _).2, mul_one]
    --> ⊢ res 0 * GG 0 ≤ res 0
    · simp [GG, co, G, ← Pi.zero_def, EV_c]
  conv_lhs at b => simp only [res, sum_range (n := 3), sub_mul, sum_sub_distrib, sum_mul]; rw [sum_comm, sum_comm (t := range (np 0))]; simp only [add_mul, sum_add_distrib, ite_mul, zero_mul, sum_ite_eq, mem_range, g1, g2, g3, if_true]
  --> b : ∑ x, ∑ x_1 ∈ range 4096, W (↑x) x_1 * GG x_1 + ∑ x, (Kc ↑x - 2 * cs ↑x) * G (ee x) - ∑ x ∈ range 4096, W 3 x * GG x - ∑ x ∈ range (np 0), kk 0 x * GG (pl x) ≤ …
  have c := ir_blk H
  --> c : ∑ d ∈ range 4096, W 3 d * (GG d - ∑ i, CC i * gi (↑i) d) ≤ zs * 11e-7
  have d := sum_nonneg (s := univ) fun i _ => rp_blk H i
  --> d : 0 ≤ ∑ i, (∑ d ∈ range 4096, W (↑i) d * GG d + ct ↑i * CC i)
  simp only [mul_sub, sum_sub_distrib, Fin.sum_univ_three, mul_add, sum_add_distrib, mul_left_comm _ (CC _), ← mul_sum] at c
  --> c : ∑ x ∈ range 4096, W 3 x * GG x - (CC 0 * ∑ i ∈ range 4096, W 3 i * gi (↑0) i + CC 1 * ∑ i ∈ range 4096, W 3 i * gi (↑1) i + CC 2 * ∑ i ∈ range 4096, W 3 i * gi (↑2) i) ≤ zs * 11e-7
  have e : ∑ i : Fin 3, Kc i * G (ee i) - ∑ g ∈ range (np 0), kk 0 g * GG (pl g) + top 0 ≤ fup := by
    simp only [fup, sum_range (n := 3), Fin.sum_univ_three, CC, cs] at b c d ⊢; linarith
  have n : (10:ℝ) ^ 19 < N := mod_cast H.n
  generalize fup = f at a e
  --> f : ℝ;  a : ↑N * (↑N * (↑N * (f + top 1 + 1e-9))) ≤ …
  --> e : ∑ i, Kc ↑i * G (ee i) - ∑ g ∈ range (np 0), kk 0 g * GG (pl g) + top 0 ≤ f
  grw [e] at a
  --> a : ↑N * (↑N * (↑N * (f + top 1 + 1e-9))) ≤ ↑N ^ 3 * f + 54 * ↑N ^ 2 + (54 * ↑N ^ 2 + ↑N ^ 3 * top 1)
  have p : (0:ℝ) < N ^ 2 := by simp [NeZero.pos]
  linarith [mul_lt_mul_of_pos_left n p]
lemma upper (F : Facts) (h : 0 < be) : Upper be := by
  refine csInf_le ⟨0, by simp +contextual [lowerBounds]⟩ (.inr ⟨h.le, 1e-8, by norm_num, fun n => ?_⟩)
  --> n : ℕ  ⊢ 1e-8 ≤ magnetisation be n
  by_contra! m
  --> m : magnetisation be n < 1e-8  ⊢ False
  obtain ⟨j, hj⟩ := exists_gt (10^20 * (n+1))
  --> j : ℕ;  hj : 10 ^ 20 * (n + 1) < j
  let t : Tor := ⟨j, fun i => be * coupling i, fun i => mul_pos h (cpos i)⟩
  have hK (i) : Tor.K i = be * coupling i := rfl
  have l : j + 6 < N := by rw [N]; /-> ⊢ j + 6 < 2 ^ (Tor.j + 6) -/ exact Nat.lt_two_pow_self
  clear_value t
  refine contra ⟨F, fun i => by rw [hK, Kc]; fin_cases i <;> norm_num [coupling], by omega, ?_⟩
  --> ⊢ Gh 0 ≤ 1e-7 * ↑N ^ 3
  calc Gh 0 ≤ ∑ z, ((if mx z ≤ n then 1 else 0) + 1e-8) := sum_le_sum fun z _ => by
        --> z : T;  x✝ : z ∈ univ  ⊢ G z * (cx 0 z).re ≤ (if mx z ≤ n then 1 else 0) + 1e-8
        simp [cx]; split_ifs with k
        --> k : mx z ≤ n  ⊢ G z ≤ 1 + 1e-8
        · linarith [G_01 z]
        --> k : ¬mx z ≤ n  ⊢ G z ≤ 0 + 1e-8
        · linarith [G_far hK (by omega) (mx_le.not.1 k)]
    _ ≤ _ := by
      have : 2 * n + 1 ≤ (N / 1000 : ℝ) := by field_simp; norm_cast; /-> ⊢ (2 * n + 1) * 1000 ≤ N -/ omega
      grw [sum_add_distrib, ← cnt, cnt_le, this]; simp; /-> ⊢ (↑N / 1000) ^ 3 + ↑N ^ 3 * 1e-8 ≤ 1e-7 * ↑N ^ 3 -/ linarith [(by positivity : (0:ℝ) ≤ N ^ 3)]
end I
theorem main : Facts → Upper (0.30795) :=
  fun F => I.upper F (by norm_num [be])

end
```
